# Two shapes of B₂H₅O⁺: bounds proved in Lean

## Problem

I want rigorous lower and upper bounds on the ground-state energy of B₂H₅O⁺ at a geometry A minus that at a geometry B, in hartree. A is the ion B₂H₅O⁺ (SMILES BB[OH2+]) with every distance scaled by about 1.6. B is the ion B₂H₅O⁺ (SMILES BB[OH2+]). The Hamiltonian is the nonrelativistic Coulomb one, with fixed point nuclei, and each energy includes their repulsion. The Lean file below gives their positions in bohr. Each energy is the infimum over states of every spin.

## Result

The exact value is between -33.0633 and 45.7545.

## The claim in Lean 4

```lean
import Mathlib

open MeasureTheory

abbrev Space := EuclideanSpace ℝ (Fin 3)

/-- `N` quantum particles: their masses, their potential energy, and a condition on their wave function. -/
structure Particles (N : ℕ) where
  mass : Fin N → ℝ
  potential : (Fin N → Space) → ℝ
  Allowed : ((Fin N → Space) → ℝ) → Prop

def Particles.IsState {N : ℕ} (S : Particles N) (ψ : (Fin N → Space) → ℝ) : Prop :=
  ContDiff ℝ (⊤ : ℕ∞) ψ ∧ HasCompactSupport ψ ∧ S.Allowed ψ ∧ ∫ x, ψ x ^ 2 = 1

noncomputable def kinetic {N : ℕ} (mass : Fin N → ℝ) (ψ : (Fin N → Space) → ℝ)
    (x : Fin N → Space) : ℝ :=
  ∑ i, ∑ k, fderiv ℝ ψ x (Pi.single i (EuclideanSpace.single k 1)) ^ 2 / (2 * mass i)

noncomputable def Particles.energy {N : ℕ} (S : Particles N) (ψ : (Fin N → Space) → ℝ) : ℝ :=
  ∫ x, (kinetic S.mass ψ x + S.potential x * ψ x ^ 2)

noncomputable def Particles.groundEnergy {N : ℕ} (S : Particles N) : ℝ :=
  sInf (S.energy '' {ψ | S.IsState ψ})

/-- The Pauli principle for electrons, of which the first `up` have spin up and the rest spin down. -/
def Pauli {N : ℕ} (up : ℕ) (ψ : (Fin N → Space) → ℝ) : Prop :=
  ∀ i j : Fin N, i ≠ j → (i.val < up ↔ j.val < up) → ∀ x, ψ (x ∘ Equiv.swap i j) = -ψ x

/-- The Coulomb energy of electrons at `x`, among nuclei given as (charge, position). -/
noncomputable def coulomb {N : ℕ} (nuclei : List (ℝ × Space)) (x : Fin N → Space) : ℝ :=
  ∑ i, ((∑ j ∈ Finset.Iio i, 1 / ‖x i - x j‖) - (nuclei.map fun n => n.1 / ‖x i - n.2‖).sum)

/-- The Coulomb repulsion of the nuclei, with each pair counted once. -/
noncomputable def nuclearRepulsion : List (ℝ × Space) → ℝ
  | [] => 0
  | n :: rest => (rest.map fun m => n.1 * m.1 / ‖n.2 - m.2‖).sum + nuclearRepulsion rest

/-- `N` electrons, `up` of them with spin up, among fixed nuclei. -/
noncomputable def molecule (N up : ℕ) (nuclei : List (ℝ × Space)) : Particles N where
  mass _ := 1
  potential x := coulomb nuclei x + nuclearRepulsion nuclei
  Allowed := Pauli up

/-- The same particles, with a further condition on their wave function. -/
def Particles.restrict {N : ℕ} (S : Particles N) (P : ((Fin N → Space) → ℝ) → Prop) : Particles N :=
  { S with Allowed := fun ψ => S.Allowed ψ ∧ P ψ }

/-- The same particles, with `V` added to their potential energy. -/
def Particles.perturb {N : ℕ} (S : Particles N) (V : (Fin N → Space) → ℝ) : Particles N :=
  { S with potential := fun x => S.potential x + V x }

/-- The energy levels, by the min-max principle. They are counted from 0, with multiplicity. -/
noncomputable def Particles.level {N : ℕ} (S : Particles N) (k : ℕ) : ℝ :=
  sInf {E | ∃ ψ : Fin (k + 1) → (Fin N → Space) → ℝ, ∀ c : Fin (k + 1) → ℝ, ∑ a, c a ^ 2 = 1 →
    S.IsState (∑ a, c a • ψ a) ∧ S.energy (∑ a, c a • ψ a) ≤ E}

noncomputable def mean {N : ℕ} (f ψ : (Fin N → Space) → ℝ) : ℝ :=
  ∫ x, f x * ψ x ^ 2

/-- The value of `A` in the ground state, or its least value if there are several: the lower limit of
`A ψ` as the energy of `ψ` tends to the lowest. -/
noncomputable def Particles.groundValue {N : ℕ} (S : Particles N) (A : ((Fin N → Space) → ℝ) → ℝ) : ℝ :=
  sSup {a | ∃ ε > 0, ∀ ψ, S.IsState ψ → S.energy ψ ≤ S.groundEnergy + ε → a ≤ A ψ}

noncomputable def geometryA : List (ℝ × Space) :=
  [(5, !₂[4.733, -0.493, 0]), (5, !₂[0.218, 1.437, 0]), (8, !₂[-3.496, -0.601, 0]),
   (1, !₂[6.561, -1.077, -2.963]), (1, !₂[6.561, -1.077, 2.963]), (1, !₂[-0.14, 4.973, 0]),
   (1, !₂[-3.688, -3.529, 0]), (1, !₂[-6.078, 0.804, 0])]

noncomputable def geometryB : List (ℝ × Space) :=
  [(5, !₂[-2.958, 0.308, 0]), (5, !₂[-0.136, -0.898, 0]), (8, !₂[2.185, 0.376, 0]),
   (1, !₂[-4.101, 0.673, -1.852]), (1, !₂[-4.101, 0.673, 1.852]), (1, !₂[0.088, -3.108, 0]),
   (1, !₂[2.305, 2.206, 0]), (1, !₂[3.799, -0.502, 0])]

noncomputable def quantity : ℝ :=
  (molecule 22 11 geometryA).groundEnergy
    - (molecule 22 11 geometryB).groundEnergy

def Claim (bound : ℝ) : Prop :=
  bound ≤ quantity
```

## Numerical facts

These assertions were checked in ball arithmetic. The proof assumes them, as the proposition `Facts` about exact real numbers, with their definitions in the namespace `Numerics`. A body of `...` stands for an array in the certificate.

```python
# Left out here: 63 repetitive lines, which define qm_gauss_derivative, qm_gauss_coefficient, qm_boys_down, qm_hermite_coulomb, qm_expansion, qm_product, qm_overlap, qm_slopes, qm_triple.

def P(g: Nat, a: Nat, k: Nat) -> Nat: ...
def CC(g: Nat, m: Nat, a: Nat, k: Nat) -> Real: ...
def qq(g: Nat, k: Nat) -> Real: ...
def zz(g: Nat, a: Nat) -> Real: ...
def BB(g: Nat, a: Nat, k: Nat) -> Real: ...
def ee(g: Nat) -> Real: ...
def vv(k: Nat) -> Real: ...
def bs(g: Nat, p: Nat, k: Nat) -> Real: ...
def OO(g: Nat, i: Nat, p: Nat) -> Real: ...
def ZZ(a: Nat) -> Real:
    return 5 if a<2 else 8 if a==2 else 1
def PP(g: Nat, a: Nat, k: Nat) -> Nat:
    return (((2120817 if k==0 else 2094687 if k==1 else 2097152 if k==2 else 0) if a==0 else (2098242 if k==0 else 2104337 if k==1 else 2097152 if k==2 else 0) if a==1 else (2079672 if k==0 else 2094147 if k==1 else 2097152 if k==2 else 0) if a==2 else (2129957 if k==0 else 2091767 if k==1 else 2082337 if k==2 else 0) if a==3 else (2129957 if k==0 else 2091767 if k==1 else 2111967 if k==2 else 0) if a==4 else (2096452 if k==0 else 2122017 if k==1 else 2097152 if k==2 else 0) if a==5 else (2078712 if k==0 else 2079507 if k==1 else 2097152 if k==2 else 0) if a==6 else (2066762 if k==0 else 2101172 if k==1 else 2097152 if k==2 else 0) if a==7 else 0) if g==0 else ((2082362 if k==0 else 2098692 if k==1 else 2097152 if k==2 else 0) if a==0 else (2096472 if k==0 else 2092662 if k==1 else 2097152 if k==2 else 0) if a==1 else (2108077 if k==0 else 2099032 if k==1 else 2097152 if k==2 else 0) if a==2 else (2076647 if k==0 else 2100517 if k==1 else 2087892 if k==2 else 0) if a==3 else (2076647 if k==0 else 2100517 if k==1 else 2106412 if k==2 else 0) if a==4 else (2097592 if k==0 else 2081612 if k==1 else 2097152 if k==2 else 0) if a==5 else (2108677 if k==0 else 2108182 if k==1 else 2097152 if k==2 else 0) if a==6 else (2116147 if k==0 else 2094642 if k==1 else 2097152 if k==2 else 0) if a==7 else 0) if g==1 else 0)
assert all(P(g,a,k)==PP(g,a,k) for g in range(2) for a in range(8) for k in range(3))
def XX(g: Nat, a: Nat, k: Nat) -> Real:
    return (real(P(g,a,k))-2097152)/5000
@table(18)
def al(k: Nat) -> Real:
    return 0.02*1.75**k
def ww(k: Nat) -> Real:
    return 0.008*1.4**k
def rn(i: Nat) -> Nat:
    return i+9*(i-25000)+300*(i-33000)
def rr(i: Nat) -> Real:
    return rn(i)/5000
def sf(m: Real, t: Real) -> Real:
    return 2*m/sqrt(pi)*boys(0,m**2*t)
def ga(k: Nat, r: Real) -> Real:
    return exp(-al(k)*r**2)
def lm(c: Real, l: Real, h: Real) -> Real:
    return min(c*l,c*h)
def pm(a: Real, b: Real, l: Real, h: Real) -> Real:
    return min(lm(a,l,h),lm(b,l,h))
@table(36001,18)
def gl(i: Nat, k: Nat) -> Real:
    return ga(k,rr(i+1)) if i<36000 else 0
@table(36001,18)
def gh(i: Nat, k: Nat) -> Real:
    return ga(k,rr(i))
@table(36001,18)
def th(i: Nat, k: Nat) -> Real:
    return rr(i+1)**2*gh(i,k) if i<36000 else 2/(al(k)**2*rr(i)**2)
def c1(d: Nat, k: Nat) -> Real:
    return 1 if d==0 else -6*al(k) if d==2 else 0
def c2(d: Nat, k: Nat) -> Real:
    return 0 if d==0 else -2*al(k) if d==1 else 4*al(k)**2 if d==2 else 1
def fl(g: Nat, a: Nat, i: Nat, m: Nat, d: Nat, s: Real) -> Real:
    return sum(lm(s*CC(g,m,a,k)*c1(d,k),gl(i,k),gh(i,k))+lm(s*CC(g,m,a,k)*c2(d,k),rr(i)**2*gl(i,k),th(i,k)) for k in range(18))
def pl(g: Nat, a: Nat, i: Nat, m: Nat, d: Nat, n: Nat, e: Nat, s: Real) -> Real:
    return pm(fl(g,a,i,m,d,s),-fl(g,a,i,m,d,-s),fl(g,a,i,n,e,1),-fl(g,a,i,n,e,-1))
def lv(g: Nat, a: Nat) -> Real:
    return zz(g,a)**2/8 if a<3 else zz(g,a)**2/2
def cu(g: Nat, a: Nat, i: Nat) -> Real:
    return pl(g,a,i,0,0,0,0,zz(g,a))-ZZ(a)
@table(2,8,36001)
def ul(g: Nat, a: Nat, i: Nat) -> Real:
    return (0 if i==0 else lm(cu(g,a,i),1/rr(i+1) if i<36000 else 0,1/rr(i)))+pl(g,a,i,0,0,0,0,-lv(g,a))+(pl(g,a,i,0,0,0,2,1)+pl(g,a,i,1,0,2,0,3)+pl(g,a,i,1,1,2,0,1)+pl(g,a,i,1,0,2,1,1)+pl(g,a,i,2,0,2,3,-1))/2
@table(20,6,36001)
def st(w: Nat, k: Nat, i: Nat) -> Real:
    return sf(1/sqrt(ww(w)+vv(k)),rr(i)**2)
def base(g: Nat, a: Nat, w: Nat, i: Nat) -> Real:
    return ul(g,a,i)+sum(lm(qq(g,a*6+k),st(w,k,i+1) if i<36000 else 0,st(w,k,i)) for k in range(6)) if w<20 else pl(g,a,i,0,0,0,0,-1)+pl(g,a,i,1,0,1,0,-1)
@table(36001,2,8,21)
def bt(i: Nat, g: Nat, a: Nat, w: Nat) -> Real:
    return base(g,a,w,i)
@table(11,2,8,36001,21)
def win(l: Nat, g: Nat, a: Nat, i: Nat, w: Nat) -> Real:
    return bt(i,g,a,w) if l==0 else min(win(l-1,g,a,i,w),win(l-1,g,a,min(36000,i+2**(l-1)),w))
def find(n: Nat, i: Nat, s: Nat, d: Nat) -> Nat:
    return i if n==0 else find(n-1,i+s if rn(i+s)*rn(i+s)<=d else i,s//2,d)
def lg(n: Nat, d: Nat) -> Nat:
    return 0 if n==0 else 0 if d<2 else 1+lg(n-1,d//2)
def dn(p: Nat, x: Nat, s: Nat) -> Nat:
    return max(x-p,p-(x+s))**2
def dx(p: Nat, x: Nat, s: Nat) -> Nat:
    return max(x+s-p,p-x)**2
@table(2,20)
def thr(g: Nat, w: Nat) -> Real:
    return ee(g)+1/sqrt(2*pi*ww(w))
def cell(g: Nat, x: Nat, y: Nat, z: Nat, s: Nat) -> Nat:
    def lo(a: Nat) -> Nat:
        return dn(P(g,a,0),x,s)+dn(P(g,a,1),y,s)+dn(P(g,a,2),z,s)
    def hi(a: Nat) -> Nat:
        return dx(P(g,a,0),x,s)+dx(P(g,a,1),y,s)+dx(P(g,a,2),z,s)
    @table(8)
    def I(a: Nat) -> Nat:
        return min(36000,find(16,0,32768,lo(a)))
    @table(8)
    def J(a: Nat) -> Nat:
        return min(36000,find(16,0,32768,hi(a)))+1
    @table(8)
    def L(a: Nat) -> Nat:
        return lg(10,J(a)-I(a))
    @table(8)
    def K(a: Nat) -> Nat:
        return J(a)-2**L(a)
    def V(w: Nat) -> Real:
        return sum(min(win(L(a),g,a,I(a),w),win(L(a),g,a,K(a),w)) for a in range(8))
    return 1 if prod(1 if I(a)<=36000 and K(a)<=36000 and K(a)<=I(a)+2**L(a) and rn(I(a))**2<=lo(a) and (36000<K(a)+2**L(a) or hi(a)<=rn(K(a)+2**L(a))**2) else 0 for a in range(8))!=0 and -1<=V(20) and prod(0 if thr(g,19-w)<=V(19-w) else 1 for w in range(20))==0 else 0
def tree(n: Nat, g: Nat, x: Nat, y: Nat, z: Nat) -> Nat:
    return 0 if n==0 else 1 if cell(g,x,y,z,2**n)==1 else prod(tree(n-1,g,x+i*2**(n-1),y+j*2**(n-1),z+k*2**(n-1)) for i in range(2) for j in range(2) for k in range(2))
assert all(0<vv(k) for k in range(6))
assert all(0<zz(g,a) and 0<=cu(g,a,0) for g in range(2) for a in range(8))
assert all(0<=pl(g,a,i,0,0,0,0,-1)+BB(g,a,0)+sum(lm(BB(g,a,k+1),exp(-real(k+1)*rr(i+1)) if i<36000 else 0,exp(-real(k+1)*rr(i))) for k in range(11)) for g in range(2) for a in range(3) for i in range(36001))
assert all(-1<=sum(base(g,a,20,36000) for a in range(8)) and thr(g,19)<=sum(base(g,a,19,36000) for a in range(8)) for g in range(2))
def nr(g: Nat) -> Real:
    return sum(ZZ(a)*ZZ(b)/sqrt(sum((XX(g,a,k)-XX(g,b,k))**2 for k in range(3))) for a in range(8) for b in range(a))
def JJ(g: Nat) -> Real:
    return sum(qq(g,a*6+k)*sf(1/sqrt(vv(k)+vv(l)),sum((XX(g,a,j)-XX(g,b,j))**2 for j in range(3)))*qq(g,b*6+l) for a in range(8) for k in range(6) for b in range(8) for l in range(6))
def wt(g: Nat, a: Nat) -> Real:
    return 3*zz(g,a)**5/(8*pi) if a<3 else 0
def low(g: Nat) -> Real:
    return 22*ee(g)-2*sum(wt(g,a)*sum(BB(g,a,k)*(pi/(zz(g,a)+k/2)**3) for k in range(12)) for a in range(8))-JJ(g)/2+nr(g)
assert all(tree(21,t//8,t%2*2097152,t//2%2*2097152,t//4%2*2097152)!=0 for t in range(16))

def ov(g: Nat, p: Nat, q: Nat, k: Nat) -> Real:
    return qm_overlap(bs(g,p,0),bs(g,p,k+1),0,bs(g,q,0),bs(g,q,k+1),0)
@table(2,108,108)
def SS(g: Nat, p: Nat, q: Nat) -> Real:
    return prod(ov(g,p,q,k) for k in range(3))
@table(2,11,11)
def GW(g: Nat, i: Nat, j: Nat) -> Real:
    return sum(OO(g,j,p)*sum(SS(g,p,q)*OO(g,i,q) for q in range(108)) for p in range(108))-sum(GW(g,k,j)*GW(g,k,i)/GW(g,k,k) for k in range(i))
@table(2,11,108)
def GU(g: Nat, i: Nat, p: Nat) -> Real:
    return (OO(g,i,p)-sum(GW(g,k,i)/sqrt(GW(g,k,k))*GU(g,k,p) for k in range(i)))/sqrt(GW(g,i,i))
@table(2,108,108)
def DD(g: Nat, p: Nat, q: Nat) -> Real:
    return sum(GU(g,i,p)*GU(g,i,q) for i in range(11))
@table(2,108,108)
def pe(g: Nat, p: Nat, q: Nat) -> Real:
    return bs(g,p,0)+bs(g,q,0)
@table(2,108,108)
def pk(g: Nat, p: Nat, q: Nat) -> Real:
    return prod(qm_product(bs(g,p,0),bs(g,p,k+1),0,bs(g,q,0),bs(g,q,k+1),0,0) for k in range(3))
@table(2,108,108,3)
def pc(g: Nat, p: Nat, q: Nat, k: Nat) -> Real:
    return (bs(g,p,0)*bs(g,p,k+1)+bs(g,q,0)*bs(g,q,k+1))/pe(g,p,q)
def h1(g: Nat, p: Nat, q: Nat) -> Real:
    return sum(prod(qm_slopes(bs(g,p,0),bs(g,p,j+1),0,bs(g,q,0),bs(g,q,j+1),0) if j==k else ov(g,p,q,j) for j in range(3))/2 for k in range(3))-sum(ZZ(a)*(2*pi/pe(g,p,q)*pk(g,p,q)*boys(0,pe(g,p,q)*sum((pc(g,p,q,k)-XX(g,a,k))**2 for k in range(3)))) for a in range(8))
def h2(g: Nat, p: Nat, q: Nat, r: Nat, s: Nat) -> Real:
    a = pe(g,p,q)+pe(g,r,s)
    b = pe(g,p,q)*pe(g,r,s)
    return 2*pi**2*sqrt(pi/a)/b*pk(g,p,q)*pk(g,r,s)*boys(0,b/a*sum((pc(g,p,q,k)-pc(g,r,s,k))**2 for k in range(3)))
def co(g: Nat, p: Nat, q: Nat, r: Nat, s: Nat) -> Real:
    return 4*DD(g,p,q)*DD(g,r,s)-2*DD(g,p,s)*DD(g,q,r)
def upp(g: Nat) -> Real:
    return nr(g)+sum((DD(g,p,q)+DD(g,p,q))*h1(g,p,q) for p in range(108) for q in range(108))+sum(co(g,p,q,r,r)*h2(g,p,q,r,r)+sum((co(g,p,q,r,s)+co(g,p,q,s,r))*h2(g,p,q,r,s) for s in range(r)) for p in range(108) for q in range(108) for r in range(108))/2
assert all(0<bs(g,p,0) for g in range(2) for p in range(108))
assert all(0<GW(g,i,i) for g in range(2) for i in range(11))

def Y1(g: Nat, p: Nat, q: Nat) -> Real:
    return sum(co(g,p,q,r,r)*h2(g,p,q,r,r)+sum((co(g,p,q,r,s)+co(g,p,q,s,r))*h2(g,p,q,r,s) for s in range(r)) for r in range(108))
def Y2(g: Nat, p: Nat, q: Nat) -> Real:
    return sum((co(g,p,q,r,r)+co(g,q,p,r,r))*h2(g,p,q,r,r)+sum(((co(g,p,q,r,s)+co(g,p,q,s,r))+(co(g,q,p,r,s)+co(g,q,p,s,r)))*h2(g,p,q,r,s) for s in range(r)) for r in range(108))
def up2(g: Nat) -> Real:
    return nr(g)+sum((DD(g,p,q)+DD(g,p,q))*h1(g,p,q) for p in range(108) for q in range(108))+sum(Y1(g,p,p)+sum(Y2(g,p,q) for q in range(p)) for p in range(108))/2
assert -33.0633<=low(0)-up2(1)
assert up2(0)-low(1)<45.7545
```

The certificate's arrays, by value or by size: vv = [0.002, 0.04, 0.2, 0.6, 1.5, 4.0]; P: 2 × 8 × 3; CC: 2 × 3 × 8 × 18; qq: 2 × 48; zz: 2 × 8; BB: 2 × 8 × 12; ee = [-1.3518545757106677, -1.5720011499000206]; bs: 2 × 108 × 4; OO: 2 × 11 × 108.

## Proof

Comments that start with `-->` or `/->` are Lean's own output: what is new in the first goal and its hypotheses before the next tactic, apart from very long entries. In them, … is a subterm that hasn't changed since that goal or hypothesis was last shown.

```lean
-- Left out here: 1281 repetitive declarations (Config, unit, unitOf, …, Facts).
section
noncomputable def RR (g a:ℕ):Space := !₂[Numerics.XX g a 0,Numerics.XX g a 1,Numerics.XX g a 2]
noncomputable abbrev Mol (g:ℕ) := molecule 22 11 (QM.nucleiOf 8 Numerics.ZZ (Numerics.XX g))
end

-- Module R
section
noncomputable section
open QM Numerics Finset
set_option maxRecDepth 400000
lemma rz:rr 0=0:=by rw [rr,show rn 0=0 by decide +kernel];/-> ⊢ ↑0 / 5000 = 0 -/ norm_num
lemma rt:rr 36000=207:=by rw [rr,show rn 36000=1035000 by decide +kernel];/-> ⊢ ↑1035000 / 5000 = 207 -/ norm_num
def ff (g a m d:ℕ) (r:ℝ):=∑k∈range 18,CC g m a k*(c1 d k+c2 d k*r^2)*ga k r
def uu (g a:ℕ) (r:ℝ):=(zz g a*ff g a 0 0 r^2-ZZ a)*(1/r)-lv g a*ff g a 0 0 r^2+(ff g a 0 0 r*ff g a 0 2 r+3*ff g a 1 0 r*ff g a 2 0 r+ff g a 1 1 r*ff g a 2 0 r+ff g a 1 0 r*ff g a 2 1 r-ff g a 2 0 r*ff g a 2 3 r)/2
def val (g a w:ℕ) (r:ℝ):=if w<20 then uu g a r+∑k∈range 6,qq g (a*6+k)*softCoulomb (1/√(ww w+vv k)) r else -(ff g a 0 0 r^2+ff g a 1 0 r^2)
def Ins (i n:ℕ) (r:ℝ):=0<r ∧ rr i≤ r ∧ (i+n≤ 36000→ r≤ rr (i+n))
lemma alp (k):0<al k:=by unfold al;/-> ⊢ 0 < 2e-2 * 1.75 ^ k -/ positivity
lemma r0 (i):0≤ rr i:=by unfold rr;positivity
lemma rp {i} (h:i≠0):0<rr i:=by
  have:0<rn i:=by unfold rn;/-> ⊢ 0 < i + 9 * (i - 25000) + 300 * (i - 33000) -/ omega
  unfold rr;/-> ⊢ 0 < ↑(rn i) / 5000 -/ positivity
lemma rmono {i j} (h:i≤ j):rr i≤ rr j:=by unfold rr rn;/-> ⊢ ↑(i + 9 * (i - 25000) + 300 * (i - 33000)) / 5000 ≤ ↑(j + 9 * (j - 25000) + 300 * (j - 33000)) / 5000 -/ gcongr
lemma lml (c:ℝ) {l h x:ℝ} (H:l≤ x ∧ x≤ h):lm c l h≤ c*x:=by
  rcases le_total 0 c with p|p
  · exact (min_le_left _ _).trans (by nlinarith [H.1])
  · exact (min_le_right _ _).trans (by nlinarith [H.2])
lemma anti {i r} (H:Ins i 1 r) (f:ℝ→ℝ) (p:0≤ f r) (m:∀x y,0≤ x→x≤ y→f y≤ f x):(if i<36000 then f (rr (i+1)) else 0)≤ f r ∧ f r≤ f (rr i):=by
  refine ⟨?_,m _ _ (r0 _) H.2.1⟩
  --> ⊢ (if i < 36000 then f (rr (i + 1)) else 0) ≤ f r
  split_ifs with h
  --> h : i < 36000  ⊢ f (rr (i + 1)) ≤ f r
  exacts [m _ _ H.1.le (H.2.2 h),p]
lemma fll {i r} (H:Ins i 1 r) (g a m d s):fl g a i m d s≤ s*ff g a m d r:=by
  rw [fl,ff,mul_sum];refine sum_le_sum fun k _=>?_
  --> k : ℕ;  x✝ : k ∈ range 18
  --> ⊢ lm (s * CC g m a k * c1 d k) (gl i k) (gh i k) + lm (s * CC g m a k * c2 d k) (rr i ^ 2 * gl i k) (th i k) ≤ s * (CC g m a k * (c1 d k + c2 d k * r ^ 2) * ga k r)
  have ap:=alp k
  --> ap : 0 < al k
  have p:0<ga k r:=Real.exp_pos _
  have A:gl i k≤ ga k r ∧ ga k r≤ gh i k:=anti H (ga k) p.le fun x y _ _=>by simp only [ga,neg_mul];/-> x y : ℝ;  x✝¹ : 0 ≤ x;  x✝ : x ≤ y  ⊢ Real.exp (-(al k * y ^ 2)) ≤ Real.exp (-(al k * x ^ 2)) -/ gcongr
  have q:=pow_le_pow_left₀ (r0 i) H.2.1 2
  --> q : rr i ^ 2 ≤ r ^ 2
  have B:rr i^2*gl i k≤ r^2*ga k r ∧ r^2*ga k r≤ th i k:=by
    refine ⟨by nlinarith [A.1,sq_nonneg (rr i)],?_⟩
    --> ⊢ r ^ 2 * ga k r ≤ th i k
    unfold th;split_ifs with h
    --> h : i < 36000  ⊢ r ^ 2 * ga k r ≤ rr (i + 1) ^ 2 * gh i k
    · exact mul_le_mul (pow_le_pow_left₀ H.1.le (H.2.2 h) 2) A.2 p.le (sq_nonneg _)
    --> h : ¬i < 36000  ⊢ r ^ 2 * ga k r ≤ 2 / (al k ^ 2 * rr i ^ 2)
    have:=rp (i:=i) (by omega)
    --> this : 0 < rr i
    rw [le_div_iff₀ (by positivity)]
    --> ⊢ r ^ 2 * ga k r * (al k ^ 2 * rr i ^ 2) ≤ 2
    have t:0≤ al k*r^2:=by positivity
    have e:=Real.quadratic_le_exp_of_nonneg t
    --> e : 1 + al k * r ^ 2 + (al k * r ^ 2) ^ 2 / 2 ≤ Real.exp (al k * r ^ 2)
    have o:Real.exp (al k*r^2)*ga k r=1:=by simp [ga,←Real.exp_add]
    calc _≤ r^2*ga k r*(al k^2*r^2):=by gcongr 2
      _≤ 2:=by nlinarith [mul_le_mul_of_nonneg_right e p.le,mul_nonneg t p.le]
  exact (add_le_add (lml _ A) (lml _ B)).trans_eq (by ring)
lemma pll {i r} (H:Ins i 1 r) (g a m d n e s):pl g a i m d n e s≤ s*ff g a m d r*ff g a n e r:=by
  have A (m d s):fl g a i m d s≤ s*ff g a m d r ∧ s*ff g a m d r≤  -fl g a i m d (-s):=⟨fll H ..,by linarith [fll H g a m d (-s)]⟩
  refine (min_le_min (lml _ (A n e 1)) (lml _ (A n e 1))).trans ?_
  --> ⊢ min (fl g a i m d s * (1 * ff g a n e r)) (-fl g a i m d (-s) * (1 * ff g a n e r)) ≤ s * ff g a m d r * ff g a n e r
  simpa only [lm,one_mul,mul_comm (ff g a n e r)] using lml (ff g a n e r) (A m d s)
lemma basel (F:D.Facts) {g a i r} (hg:g<2) (ha:a<8) (H:Ins i 1 r) (w):base g a w i≤ val g a w r:=by
  have p:=pll H g a
  --> p : ∀ (m d n e : ℕ) (s : ℝ), pl g a i m d n e s ≤ s * ff g a m d r * ff g a n e r
  unfold base _root_.val;by_cases hw:w<20
  swap
  --> hw : ¬w < 20
  --> ⊢ (if w < 20 then ul g a i + ∑ k ∈ range 6, lm (qq g (a * 6 + k)) (if i < 36000 then st w k (i + 1) else 0) (st w k i) else pl g a i 0 0 0 0 (-1) + pl g a i 1 0 1 0 (-1)) ≤ if w < 20 then uu g a r + ∑ k ∈ range 6, qq g (a * 6 + k) * softCoulomb (1 / √(ww w + vv k)) r else -(ff g a 0 0 r ^ 2 + ff g a 1 0 r ^ 2)
  · simp only [hw,if_false];/-> ⊢ pl g a i 0 0 0 0 (-1) + pl g a i 1 0 1 0 (-1) ≤ -(ff g a 0 0 r ^ 2 + ff g a 1 0 r ^ 2) -/ linarith [p 0 0 0 0 (-1),p 1 0 1 0 (-1)]
  --> hw : w < 20
  --> ⊢ (if w < 20 then ul g a i + ∑ k ∈ range 6, lm (qq g (a * 6 + k)) (if i < 36000 then st w k (i + 1) else 0) (st w k i) else pl g a i 0 0 0 0 (-1) + pl g a i 1 0 1 0 (-1)) ≤ if w < 20 then uu g a r + ∑ k ∈ range 6, qq g (a * 6 + k) * softCoulomb (1 / √(ww w + vv k)) r else -(ff g a 0 0 r ^ 2 + ff g a 1 0 r ^ 2)
  simp only [hw,if_true]
  --> ⊢ ul g a i + ∑ k ∈ range 6, lm (qq g (a * 6 + k)) (if i < 36000 then st w k (i + 1) else 0) (st w k i) ≤ uu g a r + ∑ k ∈ range 6, qq g (a * 6 + k) * softCoulomb (1 / √(ww w + vv k)) r
  refine add_le_add ?_ (sum_le_sum fun k _=>lml _ ?_)
  --> ⊢ ul g a i ≤ uu g a r
  · have q:0≤ 1/r:=by have:=H.1;/-> this : 0 < r -/ positivity
    have A:(if i=0 then 0 else lm (cu g a i) (if i<36000 then 1/rr (i+1) else 0) (1/rr i))≤ cu g a i*(1/r):=by
      by_cases h:i=0
      --> h : i = 0
      · rw [if_pos h,h];/-> ⊢ 0 ≤ cu g a 0 * (1 / r) -/ exact mul_nonneg (F.2.2.1 g hg a ha).2 q
      --> h : ¬i = 0
      rw [if_neg h];refine lml _ ⟨?_,one_div_le_one_div_of_le (rp h) H.2.1⟩
      --> ⊢ (if i < 36000 then 1 / rr (i + 1) else 0) ≤ 1 / r
      split_ifs with j
      --> j : i < 36000  ⊢ 1 / rr (i + 1) ≤ 1 / r
      exacts [one_div_le_one_div_of_le H.1 (H.2.2 j),q]
    have B:cu g a i≤ zz g a*ff g a 0 0 r^2-ZZ a:=by unfold cu;/-> ⊢ pl g a i 0 0 0 0 (zz g a) - ZZ a ≤ zz g a * ff g a 0 0 r ^ 2 - ZZ a -/ linarith [p 0 0 0 0 (zz g a)]
    unfold ul uu
    linarith [mul_le_mul_of_nonneg_right B q,p 0 0 0 0 (-lv g a),p 0 0 0 2 1,p 1 0 2 0 3,p 1 1 2 0 1,p 1 0 2 1 1,p 2 0 2 3 (-1)]
  --> k : ℕ;  x✝ : k ∈ range 6
  --> ⊢ … ≤ softCoulomb (1 / √(ww w + vv k)) r ∧ softCoulomb (1 / √(ww w + vv k)) r ≤ st w k i
  simp only [st,sf,←softCoulomb_eq_boys]
  --> ⊢ (if i < 36000 then softCoulomb (1 / √(ww w + vv k)) (rr (i + 1)) else 0) ≤ softCoulomb (1 / √(ww w + vv k)) r ∧ softCoulomb (1 / √(ww w + vv k)) r ≤ softCoulomb (1 / √(ww w + vv k)) (rr i)
  refine anti H (softCoulomb _) (softCoulomb_nonneg (by positivity) _) fun x y _ _=>?_
  --> x y : ℝ;  x✝¹ : 0 ≤ x;  x✝ : x ≤ y
  --> ⊢ softCoulomb (1 / √(ww w + vv k)) y ≤ softCoulomb (1 / √(ww w + vv k)) x
  refine mul_le_mul_of_nonneg_left (intervalIntegral.integral_mono (by positivity) (Continuous.intervalIntegrable (by fun_prop) _ _) (Continuous.intervalIntegrable (by fun_prop) _ _) fun t=>?_) (by positivity)
  --> t : ℝ  ⊢ Real.exp (-t ^ 2 * y ^ 2) ≤ Real.exp (-t ^ 2 * x ^ 2)
  simp only [neg_mul];/-> ⊢ Real.exp (-(t ^ 2 * y ^ 2)) ≤ Real.exp (-(t ^ 2 * x ^ 2)) -/ gcongr
lemma winl (F:D.Facts) {g a r} (hg:g<2) (ha:a<8) (w l):∀i,Ins i (2^l) r→win l g a i w≤ val g a w r:=by
  induction l with
  --> ⊢ ∀ (i : ℕ), Ins i (2 ^ 0) r → win 0 g a i w ≤ _root_.val g a w r
  | zero => intro i H;rw [win];/-> i : ℕ;  H : Ins i (2 ^ 0) r  ⊢ (if 0 = 0 then bt i g a w else min (win (0 - 1) g a i w) (win (0 - 1) g a (min 36000 (i + 2 ^ (0 - 1))) w)) ≤ _root_.val g a w r -/ exact basel F hg ha H w
  | succ l ih =>
    --> ih : ∀ (i : ℕ), Ins i (2 ^ l) r → win l g a i w ≤ _root_.val g a w r
    --> ⊢ ∀ (i : ℕ), Ins i (2 ^ (l + 1)) r → win (l + 1) g a i w ≤ _root_.val g a w r
    intro i H;rw [win];simp only [Nat.succ_ne_zero,if_false,Nat.add_sub_cancel]
    --> i : ℕ;  H : Ins i (2 ^ (l + 1)) r
    --> ⊢ min (win l g a i w) (win l g a (min 36000 (i + 2 ^ l)) w) ≤ _root_.val g a w r
    by_cases h:i+2^l≤ 36000→ r≤ rr (i+2^l)
    --> h : i + 2 ^ l ≤ 36000 → r ≤ rr (i + 2 ^ l)
    · exact (min_le_left _ _).trans (ih _ ⟨H.1,H.2.1,h⟩)
    --> h : ¬(i + 2 ^ l ≤ 36000 → r ≤ rr (i + 2 ^ l))
    push Not at h
    --> h : i + 2 ^ l ≤ 36000 ∧ rr (i + 2 ^ l) < r
    rw [min_eq_right h.1]
    --> ⊢ min (win l g a i w) (win l g a (i + 2 ^ l) w) ≤ _root_.val g a w r
    exact (min_le_right _ _).trans (ih _ ⟨H.1,h.2.le,by simpa only [pow_succ,mul_two,add_assoc] using H.2.2⟩)
def Good (g:ℕ) (p:Space):= -1≤ ∑a∈range 8,val g a 20 ‖p-RR g a‖ ∧ ∃w<20,thr g w≤ ∑a∈range 8,val g a w ‖p-RR g a‖
def Seg (x s:ℕ) (t:ℝ):=(x:ℝ)≤ 5000*t+2097152 ∧ 5000*t+2097152≤ x+s
lemma segd {x s t} (h:Seg x s t) (p:ℕ):(dn p x s:ℝ)≤ (5000*t+2097152-p)^2 ∧ (5000*t+2097152-p)^2≤ dx p x s:=by
  have c (a b:ℕ):((a-b:ℕ):ℝ)=max ((a:ℝ)-b) 0:=by
    rcases le_total a b with h|h <;> simp [h]
  obtain ⟨a,b⟩:=h
  --> a : ↑x ≤ 5000 * t + 2097152;  b : 5000 * t + 2097152 ≤ ↑x + ↑s
  rw [←sq_abs];simp only [dn,dx,Nat.cast_pow,Nat.cast_max,c,Nat.cast_add]
  --> ⊢ max (max (↑x - ↑p) 0) (max (↑p - (↑x + ↑s)) 0) ^ 2 ≤ |5000 * t + 2097152 - ↑p| ^ 2 ∧ |5000 * t + 2097152 - ↑p| ^ 2 ≤ max (max (↑x + ↑s - ↑p) 0) (max (↑p - ↑x) 0) ^ 2
  constructor <;> apply pow_le_pow_left₀ (by positivity) <;> grind
attribute [local irreducible] rn in
lemma celll (F:D.Facts) {g x y z s} {p:Space} (hg:g<2) (hp:∀a,0<‖p-RR g a‖) (X:Seg x s (p 0)) (Y:Seg y s (p 1)) (Z:Seg z s (p 2)) (h:cell g x y z s=1):Good g p:=by
  unfold cell at h
  extract_lets lo hi I J L K V at h
  --> lo hi I J L K : ℕ → ℕ;  V : ℕ → ℝ
  --> h : (if (∏ a ∈ range 8, if I a ≤ 36000 ∧ K a ≤ 36000 ∧ K a ≤ I a + 2 ^ L a ∧ rn (I a) ^ 2 ≤ lo a ∧ (36000 < K a + 2 ^ L a ∨ hi a ≤ rn (K a + 2 ^ L a) ^ 2) then 1 else 0) ≠ 0 ∧ -1 ≤ V 20 ∧ (∏ w ∈ range 20, if thr g (19 - w) ≤ V (19 - w) then 0 else 1) = 0 then 1 else 0) = 1
  clear_value K L J I
  obtain ⟨A,B,C⟩:=(ite_ne_right_iff.1 (ne_of_eq_of_ne h one_ne_zero)).1
  --> A : (∏ a ∈ range 8, if I a ≤ 36000 ∧ K a ≤ 36000 ∧ K a ≤ I a + 2 ^ L a ∧ rn (I a) ^ 2 ≤ lo a ∧ (36000 < K a + 2 ^ L a ∨ hi a ≤ rn (K a + 2 ^ L a) ^ 2) then 1 else 0) ≠ 0
  --> B : -1 ≤ V 20;  C : (∏ w ∈ range 20, if thr g (19 - w) ≤ V (19 - w) then 0 else 1) = 0
  have M (w):V w≤ ∑a∈range 8,val g a w ‖p-RR g a‖:=by
    refine sum_le_sum fun a ha=>?_
    --> a : ℕ;  ha : a ∈ range 8
    --> ⊢ min (win (L a) g a (I a) w) (win (L a) g a (K a) w) ≤ _root_.val g a w ‖p - RR g a‖
    rw [mem_range] at ha
    --> ha : a < 8
    obtain ⟨_,_,k,l,u⟩:=(ite_ne_right_iff.1 (prod_ne_zero_iff.1 A a (mem_range.2 ha))).1
    --> left✝¹ : I a ≤ 36000;  left✝ : K a ≤ 36000;  k : K a ≤ I a + 2 ^ L a;  l : rn (I a) ^ 2 ≤ lo a
    --> u : 36000 < K a + 2 ^ L a ∨ hi a ≤ rn (K a + 2 ^ L a) ^ 2
    have d:(lo a:ℝ)≤ (5000*‖p-RR g a‖)^2 ∧ (5000*‖p-RR g a‖)^2≤ hi a:=by
      have x:=segd X (P g a 0);have y:=segd Y (P g a 1);have z:=segd Z (P g a 2)
      --> X : Seg x✝ s (p.ofLp 0);  Y : Seg y✝ s (p.ofLp 1);  Z : Seg z✝ s (p.ofLp 2)
      --> x : ↑(dn (P g a 0) x✝ s) ≤ (5000 * p.ofLp 0 + 2097152 - ↑(P g a 0)) ^ 2 ∧ (5000 * p.ofLp 0 + 2097152 - ↑(P g a 0)) ^ 2 ≤ ↑(dx (P g a 0) x✝ s)
      --> y : ↑(dn (P g a 1) y✝ s) ≤ (5000 * p.ofLp 1 + 2097152 - ↑(P g a 1)) ^ 2 ∧ (5000 * p.ofLp 1 + 2097152 - ↑(P g a 1)) ^ 2 ≤ ↑(dx (P g a 1) y✝ s)
      --> z : ↑(dn (P g a 2) z✝ s) ≤ (5000 * p.ofLp 2 + 2097152 - ↑(P g a 2)) ^ 2 ∧ (5000 * p.ofLp 2 + 2097152 - ↑(P g a 2)) ^ 2 ≤ ↑(dx (P g a 2) z✝ s)
      rw [mul_pow,EuclideanSpace.real_norm_sq_eq];simp [Fin.sum_univ_three,RR,XX,lo,hi]
      constructor <;> linarith only [x.1,x.2,y.1,y.2,z.1,z.2]
    by_cases h:I a+2^L a≤ 36000→‖p-RR g a‖≤ rr (I a+2^L a)
    --> h : I a + 2 ^ L a ≤ 36000 → ‖p - RR g a‖ ≤ rr (I a + 2 ^ L a)
    · refine (min_le_left _ _).trans (winl F hg ha _ _ _ ⟨hp a,?_,h⟩)
      --> ⊢ rr (I a) ≤ ‖p - RR g a‖
      have:(rn (I a):ℝ)^2≤ lo a:=by exact_mod_cast l
      have:=le_of_sq_le_sq (this.trans d.1) (by positivity)
      --> this : ↑(rn (I a)) ≤ 5000 * ‖p - RR g a‖
      unfold rr;/-> ⊢ ↑(rn (I a)) / 5000 ≤ ‖p - RR g a‖ -/ linarith only [this]
    --> h : ¬(I a + 2 ^ L a ≤ 36000 → ‖p - RR g a‖ ≤ rr (I a + 2 ^ L a))
    push Not at h
    --> h : I a + 2 ^ L a ≤ 36000 ∧ rr (I a + 2 ^ L a) < ‖p - RR g a‖
    refine (min_le_right _ _).trans (winl F hg ha _ _ _ ⟨hp a,(rmono k).trans h.2.le,fun j=>?_⟩)
    --> j : K a + 2 ^ L a ≤ 36000  ⊢ ‖p - RR g a‖ ≤ rr (K a + 2 ^ L a)
    have:(hi a:ℝ)≤ (rn (K a+2^L a):ℝ)^2:=by
      rw [←Nat.cast_pow,Nat.cast_le]
      --> ⊢ hi a ≤ rn (K a + 2 ^ L a) ^ 2
      exact u.resolve_left (Nat.not_lt.2 j)
    have:=le_of_sq_le_sq (d.2.trans this) (Nat.cast_nonneg _)
    --> this : 5000 * ‖p - RR g a‖ ≤ ↑(rn (K a + 2 ^ L a))
    unfold rr;/-> ⊢ ‖p - RR g a‖ ≤ ↑(rn (K a + 2 ^ L a)) / 5000 -/ linarith only [this]
  obtain ⟨w,_,c⟩:=prod_eq_zero_iff.1 C
  --> w : ℕ;  left✝ : w ∈ range 20;  c : (if thr g (19 - w) ≤ V (19 - w) then 0 else 1) = 0
  have c:=(ite_ne_right_iff.1 (ne_of_eq_of_ne c zero_ne_one)).1
  --> c : thr g (19 - w) ≤ V (19 - w)
  exact ⟨B.trans (M _),19-w,by omega,c.trans (M _)⟩
lemma halve {x n t} (h:Seg x (2^(n+1)) t):∃i<2,Seg (x+i*2^n) (2^n) t:=by
  unfold Seg at *;push_cast [pow_succ] at *
  --> h : ↑x ≤ 5000 * t + 2097152 ∧ 5000 * t + 2097152 ≤ ↑x + 2 ^ n * 2
  --> ⊢ ∃ i < 2, ↑x + ↑i * 2 ^ n ≤ 5000 * t + 2097152 ∧ 5000 * t + 2097152 ≤ ↑x + ↑i * 2 ^ n + 2 ^ n
  rcases le_total (5000*t+2097152) (x+2^n) with a|a
  --> a : 5000 * t + 2097152 ≤ ↑x + 2 ^ n
  · use 0;/-> ⊢ 0 < 2 ∧ ↑x + ↑0 * 2 ^ n ≤ 5000 * t + 2097152 ∧ 5000 * t + 2097152 ≤ ↑x + ↑0 * 2 ^ n + 2 ^ n -/ simp [h.1,a]
  --> a : ↑x + 2 ^ n ≤ 5000 * t + 2097152
  · use 1;simp [a];/-> ⊢ 5000 * t + 2097152 ≤ ↑x + 2 ^ n + 2 ^ n -/ linarith [h.2]
lemma treel (F:D.Facts) {g} {p:Space} (hg:g<2) (hp:∀a,0<‖p-RR g a‖) (n):∀{x y z},Seg x (2^n) (p 0)→Seg y (2^n) (p 1)→Seg z (2^n) (p 2)→tree n g x y z≠0→Good g p:=by
  induction n with
  --> ⊢ ∀ {x y z : ℕ}, Seg x (2 ^ 0) (p.ofLp 0) → Seg y (2 ^ 0) (p.ofLp 1) → Seg z (2 ^ 0) (p.ofLp 2) → tree 0 g x y z ≠ 0 → Good g p
  | zero => intro x y z _ _ _ h;rw [tree] at h;/-> x y z : ℕ;  a✝² : Seg x (2 ^ 0) (p.ofLp 0);  a✝¹ : Seg y (2 ^ 0) (p.ofLp 1);  a✝ : Seg z (2 ^ 0) (p.ofLp 2);  h : (if 0 = 0 then 0 else if cell g x y z (2 ^ 0) = 1 then 1 else ∏ i ∈ range 2, ∏ j ∈ range 2, ∏ k ∈ range 2, tree (0 - 1) g (x + i * 2 ^ (0 - 1)) (y + j * 2 ^ (0 - 1)) (z + k * 2 ^ (0 - 1))) ≠ 0 -/ simp at h
  | succ n ih =>
    --> ih : ∀ {x y z : ℕ}, Seg x (2 ^ n) (p.ofLp 0) → Seg y (2 ^ n) (p.ofLp 1) → Seg z (2 ^ n) (p.ofLp 2) → tree n g x y z ≠ 0 → Good g p
    --> ⊢ ∀ {x y z : ℕ}, Seg x (2 ^ (n + 1)) (p.ofLp 0) → Seg y (2 ^ (n + 1)) (p.ofLp 1) → Seg z (2 ^ (n + 1)) (p.ofLp 2) → tree (n + 1) g x y z ≠ 0 → Good g p
    intro x y z X Y Z h
    --> x y z : ℕ;  X : Seg x (2 ^ (n + 1)) (p.ofLp 0);  Y : Seg y (2 ^ (n + 1)) (p.ofLp 1)
    --> Z : Seg z (2 ^ (n + 1)) (p.ofLp 2);  h : tree (n + 1) g x y z ≠ 0
    rw [tree,if_neg (by omega)] at h
    --> h : (if cell g x y z (2 ^ (n + 1)) = 1 then 1 else ∏ i ∈ range 2, ∏ j ∈ range 2, ∏ k ∈ range 2, tree (n + 1 - 1) g (x + i * 2 ^ (n + 1 - 1)) (y + j * 2 ^ (n + 1 - 1)) (z + k * 2 ^ (n + 1 - 1))) ≠ 0
    split_ifs at h with c
    --> c : cell g x y z (2 ^ (n + 1)) = 1;  h : 1 ≠ 0
    · exact celll F hg hp X Y Z c
    --> c : ¬cell g x y z (2 ^ (n + 1)) = 1
    --> h : ∏ i ∈ range 2, ∏ j ∈ range 2, ∏ k ∈ range 2, tree (n + 1 - 1) g (x + i * 2 ^ (n + 1 - 1)) (y + j * 2 ^ (n + 1 - 1)) (z + k * 2 ^ (n + 1 - 1)) ≠ 0
    obtain ⟨i,a,X⟩:=halve X;obtain ⟨j,b,Y⟩:=halve Y;obtain ⟨k,c,Z⟩:=halve Z
    --> i : ℕ;  a : i < 2;  X : Seg (x + i * 2 ^ n) (2 ^ n) (p.ofLp 0);  j : ℕ;  b : j < 2
    --> Y : Seg (y + j * 2 ^ n) (2 ^ n) (p.ofLp 1);  k : ℕ;  c : k < 2
    --> Z : Seg (z + k * 2 ^ n) (2 ^ n) (p.ofLp 2)
    simp only [prod_ne_zero_iff,mem_range] at h
    --> h : ∀ a < 2, ∀ a_2 < 2, ∀ a_4 < 2, tree (n + 1 - 1) g (x + a * 2 ^ (n + 1 - 1)) (y + a_2 * 2 ^ (n + 1 - 1)) (z + a_4 * 2 ^ (n + 1 - 1)) ≠ 0
    exact ih X Y Z (h i a j b k c)
lemma good (F:D.Facts) {g} {p:Space} (hg:g<2) (hp:∀a,0<‖p-RR g a‖):Good g p:=by
  by_cases h:∀k,Seg 0 (2^(21+1)) (p k)
  --> h : ∀ (k : Fin 3), Seg 0 (2 ^ (21 + 1)) (p.ofLp k)
  · obtain ⟨i,a,X⟩:=halve (h 0);obtain ⟨j,b,Y⟩:=halve (h 1);obtain ⟨k,c,Z⟩:=halve (h 2)
    --> i : ℕ;  a : i < 2;  X : Seg (0 + i * 2 ^ 21) (2 ^ 21) (p.ofLp 0);  j : ℕ;  b : j < 2
    --> Y : Seg (0 + j * 2 ^ 21) (2 ^ 21) (p.ofLp 1);  k : ℕ;  c : k < 2
    --> Z : Seg (0 + k * 2 ^ 21) (2 ^ 21) (p.ofLp 2)
    apply treel F hg hp 21 X Y Z
    --> ⊢ tree 21 g (0 + i * 2 ^ 21) (0 + j * 2 ^ 21) (0 + k * 2 ^ 21) ≠ 0
    obtain ⟨t,l,a,b,c,d⟩:∃t<16,t/8=g ∧ t%2=i ∧ t/2%2=j ∧ t/4%2=k:=⟨8*g+i+2*j+4*k,by omega⟩
    simpa [a,b,c,d] using F.2.2.2.2.2.1 t l
  --> h : ¬∀ (k : Fin 3), Seg 0 (2 ^ (21 + 1)) (p.ofLp k)
  push Not at h
  --> h : ∃ k, ¬Seg 0 (2 ^ (21 + 1)) (p.ofLp k)
  obtain ⟨k,h⟩:=h
  --> k : Fin 3;  h : ¬Seg 0 (2 ^ (21 + 1)) (p.ofLp k)
  have M (w):∑a∈range 8,base g a w 36000≤ ∑a∈range 8,val g a w ‖p-RR g a‖:=by
    refine sum_le_sum fun a ha=>?_
    --> a : ℕ;  ha : a ∈ range 8  ⊢ base g a w 36000 ≤ _root_.val g a w ‖p - RR g a‖
    rw [mem_range] at ha
    --> ha : a < 8
    refine basel F hg ha ⟨hp a,?_,fun h=>absurd h (Nat.not_succ_le_self _)⟩ w
    --> ⊢ rr 36000 ≤ ‖p - RR g a‖
    have b:∀g<2,∀a<8,∀k<3,2060000≤ PP g a k ∧ PP g a k≤ 2135000:=by decide +kernel
    have b:=b g hg a ha k k.2
    --> b : 2060000 ≤ PP g a ↑k ∧ PP g a ↑k ≤ 2135000
    rw [←F.1 g hg a ha k k.2] at b
    --> b : 2060000 ≤ P g a ↑k ∧ P g a ↑k ≤ 2135000
    rify at b
    --> b : 2060000 ≤ ↑(P g a ↑k) ∧ ↑(P g a ↑k) ≤ 2135000
    have e:RR g a k=XX g a k:=by fin_cases k <;> rfl
    have n:|p k-RR g a k|≤ ‖p-RR g a‖:=PiLp.norm_apply_le (p-RR g a) k
    rw [e,XX,abs_le] at n
    --> n : -‖p - RR g a‖ ≤ p.ofLp k - (↑(P g a ↑k) - 2097152) / 5000 ∧ p.ofLp k - (↑(P g a ↑k) - 2097152) / 5000 ≤ ‖p - RR g a‖
    contrapose! h
    --> h : ‖p - RR g a‖ < rr 36000  ⊢ Seg 0 (2 ^ (21 + 1)) (p.ofLp k)
    rw [rt] at h
    --> h : ‖p - RR g a‖ < 207
    norm_num [Seg]
    --> ⊢ 0 ≤ 5000 * p.ofLp k + 2097152 ∧ 5000 * p.ofLp k + 2097152 ≤ 4194304
    constructor <;> linarith [n.1,n.2,b.1,b.2]
  have t:=F.2.2.2.2.1 g hg
  --> t : -1 ≤ ∑ a ∈ range 8, base g a 20 36000 ∧ thr g 19 ≤ ∑ a ∈ range 8, base g a 19 36000
  exact ⟨t.1.trans (M _),19,by omega,t.2.trans (M _)⟩
lemma major (F:D.Facts) {g a r} (hg:g<2) (ha:a<3) (hr:0<r):ff g a 0 0 r^2≤ ∑k∈range 12,BB g a k*Real.exp (-(k:ℝ)*r):=by
  have E (n:ℕ):∃i≤ n,rr i≤ r ∧ (i+1≤ n→ r≤ rr (i+1)):=by
    induction n with
    --> ⊢ ∃ i ≤ 0, rr i ≤ r ∧ (i + 1 ≤ 0 → r ≤ rr (i + 1))
    | zero => exact ⟨0,le_rfl,by rw [rz];exact hr.le,by omega⟩
    | succ n ih =>
      --> ih : ∃ i ≤ n, rr i ≤ r ∧ (i + 1 ≤ n → r ≤ rr (i + 1))
      --> ⊢ ∃ i ≤ n + 1, rr i ≤ r ∧ (i + 1 ≤ n + 1 → r ≤ rr (i + 1))
      rcases le_total (rr (n+1)) r with h|h
      --> h : rr (n + 1) ≤ r
      · exact ⟨_,le_rfl,h,by omega⟩
      --> h : r ≤ rr (n + 1)
      obtain ⟨i,a,b,c⟩:=ih
      --> ha : a✝ < 3;  i : ℕ;  a : i ≤ n;  b : rr i ≤ r;  c : i + 1 ≤ n → r ≤ rr (i + 1)
      exact ⟨i,by omega,b,by grind⟩
  obtain ⟨i,l,h⟩:=E 36000
  --> i : ℕ;  l : i ≤ 36000;  h : rr i ≤ r ∧ (i + 1 ≤ 36000 → r ≤ rr (i + 1))
  have H:Ins i 1 r:=⟨hr,h⟩
  have A:=F.2.2.2.1 g hg a ha i (by omega)
  --> A : 0 ≤ pl g a i 0 0 0 0 (-1) + BB g a 0 + ∑ k ∈ range 11, lm (BB g a (k + 1)) (if i < 36000 then Real.exp (-↑(k + 1) * rr (i + 1)) else 0) (Real.exp (-↑(k + 1) * rr i))
  have B:=sum_le_sum (s:=range 11) fun k _=>lml (BB g a (k+1)) (anti H (fun r=>Real.exp (-((k+1:ℕ):ℝ)*r)) (by positivity) fun x y _ _=>by simp only [neg_mul];/-> k : ℕ;  x✝² : k ∈ range 11;  x y : ℝ;  x✝¹ : 0 ≤ x;  x✝ : x ≤ y  ⊢ Real.exp (-(↑(k + 1) * y)) ≤ Real.exp (-(↑(k + 1) * x)) -/ gcongr)
  --> B : ∑ i_1 ∈ range 11, lm (BB g a (i_1 + 1)) (if i < 36000 then Real.exp (-↑(i_1 + 1) * rr (i + 1)) else 0) (Real.exp (-↑(i_1 + 1) * rr i)) ≤ ∑ i ∈ range 11, BB g a (i + 1) * Real.exp (-↑(i + 1) * r)
  rw [sum_range_succ'];simp only [Nat.cast_zero,neg_zero,zero_mul,Real.exp_zero]
  --> ⊢ ff g a 0 0 r ^ 2 ≤ ∑ k ∈ range 11, BB g a (k + 1) * Real.exp (-↑(k + 1) * r) + BB g a 0 * 1
  linarith [pll H g a 0 0 0 0 (-1)]
end
end

-- Module L
section
noncomputable section
open QM Numerics Finset
set_option maxHeartbeats 2000000
def gs (c:ℕ→ℝ) (R x:Space):=∑k∈range 18,c k*Real.exp (-al k*‖x-R‖^2)
def dc (c:ℕ→ℝ) (k:ℕ):= -2*al k*c k
@[fun_prop] lemma gss (c R):ContDiff ℝ (⊤:ℕ∞) (gs c R):=by
  have:ContDiff ℝ (⊤:ℕ∞) fun x:Space=>‖x-R‖^2:=(contDiff_id.sub contDiff_const).norm_sq ℝ
  exact ContDiff.sum fun k _=>contDiff_const.mul (contDiff_const.mul this).exp
@[fun_prop] lemma gsd (c R):Differentiable ℝ (gs c R):=(gss c R).differentiable (by simp)
@[fun_prop] lemma gst (c R):Trial (gs c R):=by unfold gs;/-> ⊢ Trial fun x => ∑ k ∈ range 18, c k * Real.exp (-al k * ‖x - R‖ ^ 2) -/ fun_prop (disch:=exact alp _)
lemma gsp (c R x k):pd (unit k) (gs c R) x=gs (dc c) R x*(x k-R k):=by
  have d:DifferentiableAt ℝ (fun x:Space=>‖x-R‖^2) x:=(differentiableAt_id.sub_const R).norm_sq ℝ
  unfold gs
  --> ⊢ pd (unit k) (fun x => ∑ k ∈ range 18, c k * Real.exp (-al k * ‖x - R‖ ^ 2)) x = (∑ k ∈ range 18, dc c k * Real.exp (-al k * ‖x - R‖ ^ 2)) * (x.ofLp k - R.ofLp k)
  rw [pd_sum _ fun i _=>((d.const_mul _).exp).const_mul _,sum_mul]
  --> ⊢ ∑ i ∈ range 18, pd (unit k) (fun y => c i * Real.exp (-al i * ‖y - R‖ ^ 2)) x = ∑ i ∈ range 18, dc c i * Real.exp (-al i * ‖x - R‖ ^ 2) * (x.ofLp k - R.ofLp k)
  refine sum_congr rfl fun i _=>?_
  --> i : ℕ;  x✝ : i ∈ range 18
  --> ⊢ pd (unit k) (fun y => c i * Real.exp (-al i * ‖y - R‖ ^ 2)) x = dc c i * Real.exp (-al i * ‖x - R‖ ^ 2) * (x.ofLp k - R.ofLp k)
  rw [pd_comp (p:=fun t=>c i*Real.exp (-al i*t)) ((((hasDerivAt_id' _).const_mul _).exp).const_mul _) d,pd_norm_sq,dc];/-> ⊢ c i * (Real.exp (-al i * ‖x - R‖ ^ 2) * (-al i * 1)) * (2 * (x.ofLp k - R.ofLp k)) = -2 * al i * c i * Real.exp (-al i * ‖x - R‖ ^ 2) * (x.ofLp k - R.ofLp k) -/ ring
def dv (c h:ℕ→ℝ) (R x:Space):=3*gs c R x*gs h R x+‖x-R‖^2*(gs (dc c) R x*gs h R x+gs c R x*gs (dc h) R x-gs h R x^2)
lemma squ (c h R) {u:Space→ℝ} (hu:Test u):(∫x,∑k,(gs c R x*pd (unit k) u x+gs h R x*(x k-R k)*u x)^2)=(∫x,gs c R x^2*gradSq u x)-∫x,dv c h R x*u x^2:=by
  have d:Differentiable ℝ u:=hu.smooth.differentiable (by simp)
  have T (k:Fin 3):Test fun x=>gs c R x*gs h R x*(x k-R k)*u x*u x:=hu.smooth_mul (by have:=hu.smooth;/-> k : Fin 3;  this : ContDiff ℝ (↑⊤) u  ⊢ ContDiff ℝ ↑⊤ fun x => gs c R x * gs h R x * (x.ofLp k - R.ofLp k) * u x -/ fun_prop)
  have I (k:Fin 3):Integrable (pd (unit k) fun x=>gs c R x*gs h R x*(x k-R k)*u x*u x):=((T k).pd _).integrable
  have E (x:Space):∑k,(gs c R x*pd (unit k) u x+gs h R x*(x k-R k)*u x)^2=gs c R x^2*gradSq u x-dv c h R x*u x^2+∑k,pd (unit k) (fun x=>gs c R x*gs h R x*(x k-R k)*u x*u x) x:=by
    simp (disch:=fun_prop) only [pd_mul,pd_sub,pd_const,pd_coord,gsp]
    simp [dv,gradSq,EuclideanSpace.real_norm_sq_eq,Fin.sum_univ_three];ring
  simp only [E]
  --> ⊢ ∫ (x : Space), gs c R x ^ 2 * gradSq u x - dv c h R x * u x ^ 2 + ∑ x_1, pd (unit x_1) (fun x => gs c R x * gs h R x * (x.ofLp x_1 - R.ofLp x_1) * u x * u x) x = …
  rw [integral_add (by unfold dv;fun_prop) (integrable_finsetSum _ fun k _=>I k),integral_finsetSum _ fun k _=>I k,sum_eq_zero fun k _=>integral_pd (T k).trial _,add_zero,integral_sub (by fun_prop) (by unfold dv;/-> ⊢ Integrable (fun a => (3 * gs c R a * gs h R a + ‖a - R‖ ^ 2 * (gs (dc c) R a * gs h R a + gs c R a * gs (dc h) R a - gs h R a ^ 2)) * u a ^ 2) volume -/ fun_prop)]
def ua (g a:ℕ) (x:Space):=(zz g a/‖x-RR g a‖-lv g a)*gs (CC g 0 a) (RR g a) x^2+(dv (CC g 0 a) (dc (CC g 0 a)) (RR g a) x+dv (CC g 1 a) (CC g 2 a) (RR g a) x)/2
@[fun_prop] lemma uaw (g a):Weight (ua g a):=by unfold ua dv;fun_prop
def orb (g a:ℕ) (x:Space):=Real.exp (-zz g a*‖x-RR g a‖)*gs (CC g 0 a) (RR g a) x
lemma f0 (g a m R x):ff g a m 0 ‖x-R‖=gs (CC g m a) R x:=by simp [ff,gs,c1,c2,ga]
lemma uue (g a x):uu g a ‖x-RR g a‖=ua g a x-ZZ a/‖x-RR g a‖:=by
  have A (m R):ff g a m 1 ‖x-R‖=‖x-R‖^2*gs (dc (CC g m a)) R x ∧ ff g a m 2 ‖x-R‖=3*gs (dc (CC g m a)) R x+‖x-R‖^2*gs (dc (dc (CC g m a))) R x ∧ ff g a m 3 ‖x-R‖=‖x-R‖^2*gs (CC g m a) R x:=by
    simp only [ff,gs,mul_sum,←sum_add_distrib]
    refine ⟨?_,?_,?_⟩ <;> refine sum_congr rfl fun k _=>?_ <;> norm_num only [c1,c2,ga,dc,if_true,if_false] <;> ring
  simp only [uu,ua,dv,f0,A];ring
lemma atom (g a) (z:0<zz g a) {u:Space→ℝ} (hu:Test u):(∫x,ua g a x*u x^2)≤ (∫x,(gs (CC g 0 a) (RR g a) x^2+gs (CC g 1 a) (RR g a) x^2)*gradSq u x)/2+wt g a*(∫x,orb g a x*u x)^2:=by
  have d:Differentiable ℝ u:=hu.smooth.differentiable (by simp)
  let f:=fun x=>gs (CC g 0 a) (RR g a) x*u x
  have T:Test f:=hu.smooth_mul (gss _ _)
  have H:-lv g a*(∫x,f x^2)-wt g a*(∫x,orb g a x*u x)^2≤ form₁ (fun x=> -zz g a/‖x-RR g a‖) f f:=by
    unfold lv wt;split_ifs
    --> h✝ : a < 3  ⊢ (-(zz g a ^ 2 / 8) * ∫ (x : Space), f x ^ 2) - 3 * zz g a ^ 5 / (8 * Real.pi) * … ≤ …
    · simpa only [orb,f,mul_assoc,neg_div] using hydrogen_gap z (RR g a) T
    --> h✝ : ¬a < 3  ⊢ (-(zz g a ^ 2 / 2) * ∫ (x : Space), f x ^ 2) - 0 * … ≤ …
    · simpa [sum_hydrogenShells,bohrLevel,neg_div] using hydrogen_shells z (RR g a) 0 T
  rw [form₁_self (by fun_prop) T.trial] at H
  --> H : … ≤ (∫ (x : Space), gradSq f x) / 2 + ∫ (x : Space), -zz g a / ‖x - RR g a‖ * f x ^ 2
  have A:(∫x,gradSq f x)=_:=Eq.trans (by
    --> ⊢ ∫ (x : Space), gradSq f x = ∫ (x : Space), ∑ k, (gs (CC g 0 a) (RR g a) x * pd (unit k) u x + gs (dc (CC g 0 a)) (RR g a) x * (x.ofLp k - (RR g a).ofLp k) * u x) ^ 2
    congr 1;funext x;refine sum_congr rfl fun k _=>?_
    --> x : Space;  k : Fin 3;  x✝ : k ∈ univ  ⊢ pd (unit k) f x ^ 2 = …
    rw [pd_mul (gsd _ _ _) (d _),gsp];ring) (squ (CC g 0 a) (dc (CC g 0 a)) (RR g a) hu)
  --> A : ∫ (x : Space), gradSq f x = (∫ (x : Space), gs (CC g 0 a) (RR g a) x ^ 2 * gradSq u x) - ∫ (x : Space), dv (CC g 0 a) (dc (CC g 0 a)) (RR g a) x * u x ^ 2
  have B:=le_of_le_of_eq (integral_nonneg fun x=>sum_nonneg fun k _=>sq_nonneg _) (squ (CC g 1 a) (CC g 2 a) (RR g a) hu)
  --> B : 0 ≤ (∫ (x : Space), gs (CC g 1 a) (RR g a) x ^ 2 * gradSq u x) - ∫ (x : Space), dv (CC g 1 a) (CC g 2 a) (RR g a) x * u x ^ 2
  have E:(∫x,ua g a x*u x^2)=∫x,(dv (CC g 0 a) (dc (CC g 0 a)) (RR g a) x*u x^2+dv (CC g 1 a) (CC g 2 a) (RR g a) x*u x^2)/2-(-zz g a/‖x-RR g a‖)*f x^2-lv g a*f x^2:=by
    congr 1;funext x;simp only [ua,f];/-> x : Space  ⊢ ((zz g a / ‖x - RR g a‖ - lv g a) * gs (CC g 0 a) (RR g a) x ^ 2 + (… + dv (CC g 1 a) (CC g 2 a) (RR g a) x) / 2) * u x ^ 2 = (dv (CC g 0 a) (dc (CC g 0 a)) (RR g a) x * u x ^ 2 + …) / 2 - -zz g a / ‖x - RR g a‖ * (gs (CC g 0 a) (RR g a) x * u x) ^ 2 - lv g a * (gs (CC g 0 a) (RR g a) x * u x) ^ 2 -/ ring
  rw [integral_sub,integral_sub,integral_div,integral_add,integral_const_mul] at E
  --> E : ∫ (x : Space), ua g a x * u x ^ 2 = (((∫ (a_1 : Space), dv (CC g 0 a) (dc (CC g 0 a)) (RR g a) a_1 * u a_1 ^ 2) + ∫ (a_1 : Space), dv (CC g 1 a) (CC g 2 a) (RR g a) a_1 * u a_1 ^ 2) / 2 - ∫ (a_1 : Space), -zz g a / ‖a_1 - RR g a‖ * f a_1 ^ 2) - lv g a * ∫ (a : Space), f a ^ 2
  · simp only [add_mul];rw [integral_add (by fun_prop) (by fun_prop)];/-> ⊢ ∫ (x : Space), ua g a x * u x ^ 2 ≤ ((∫ (a_1 : Space), gs (CC g 0 a) (RR g a) a_1 ^ 2 * gradSq u a_1) + ∫ (a_1 : Space), gs (CC g 1 a) (RR g a) a_1 ^ 2 * gradSq u a_1) / 2 + … -/ linarith
  --> E : ∫ (x : Space), ua g a x * u x ^ 2 = ((∫ (a_1 : Space), dv (CC g 0 a) (dc (CC g 0 a)) (RR g a) a_1 * u a_1 ^ 2 + dv (CC g 1 a) (CC g 2 a) (RR g a) a_1 * u a_1 ^ 2) / 2 - ∫ (a_1 : Space), -zz g a / ‖a_1 - RR g a‖ * f a_1 ^ 2) - ∫ (a_1 : Space), lv g a * f a_1 ^ 2
  --> ⊢ Integrable (fun a_1 => dv (CC g 0 a) (dc (CC g 0 a)) (RR g a) a_1 * u a_1 ^ 2) volume
  all_goals (try unfold dv);fun_prop
lemma trc (F:D.Facts) {g a} (hg:g<2) (ha:a<3) (z:0<zz g a):(∫x,orb g a x^2)≤ ∑k∈range 12,BB g a k*(Real.pi/(zz g a+k/2)^3):=by
  have I (z:ℝ) (h:0<z):(∫x:Space,Real.exp (-z*‖x-RR g a‖)^2)=Real.pi/z^3:=by
    rw [integral_sub_right_eq_self (fun x:Space=>Real.exp (-z*‖x‖)^2)]
    --> ⊢ ∫ (x : Space), Real.exp (-z * ‖x‖) ^ 2 ∂volume = Real.pi / z ^ 3
    have m:((0,0,0):ℕ×ℤ×ℕ)∈hydrogenShells 1:=by simp [hydrogenShells]
    have o:=hydrogenState_orthonormal h m m
    --> o : ∫ (x : Space), hydrogenState z (0, 0, 0) x * hydrogenState z (0, 0, 0) x = if (0, 0, 0) = (0, 0, 0) then 1 else 0
    simp only [hydrogenState_zero h,←sq,mul_pow,integral_const_mul,if_true] at o
    --> o : √(z ^ 3 / Real.pi) ^ 2 * ∫ (a : Space), Real.exp (-z * ‖a‖) ^ 2 = 1
    rw [Real.sq_sqrt (by positivity)] at o
    --> o : z ^ 3 / Real.pi * ∫ (a : Space), Real.exp (-z * ‖a‖) ^ 2 = 1
    rw [eq_inv_of_mul_eq_one_right o,inv_div]
  have J (k:ℕ):Integrable fun x:Space=>BB g a k*Real.exp (-(zz g a+k/2)*‖x-RR g a‖)^2:=(Integrable.of_integral_ne_zero (by rw [I _ (by positivity)];positivity)).const_mul _
  refine (integral_mono_of_nonneg (.of_forall fun x=>sq_nonneg _) (integrable_finsetSum (range 12) fun k _=>J k) ?_).trans_eq ?_
  --> ⊢ (fun x => orb g a x ^ 2) ≤ᵐ[volume] fun a_1 => ∑ i ∈ range 12, BB g a i * Real.exp (-(zz g a + ↑i / 2) * ‖a_1 - RR g a‖) ^ 2
  · filter_upwards [volume.ae_ne (RR g a)] with x h
    --> x : Space;  h : x ≠ RR g a
    --> ⊢ orb g a x ^ 2 ≤ ∑ i ∈ range 12, BB g a i * Real.exp (-(zz g a + ↑i / 2) * ‖x - RR g a‖) ^ 2
    have M:=major F hg ha (norm_sub_pos_iff.2 h)
    --> M : ff g a 0 0 ‖x - RR g a‖ ^ 2 ≤ ∑ k ∈ range 12, BB g a k * Real.exp (-↑k * ‖x - RR g a‖)
    rw [f0] at M;rw [orb,mul_pow]
    --> M : gs (CC g 0 a) (RR g a) x ^ 2 ≤ ∑ k ∈ range 12, BB g a k * Real.exp (-↑k * ‖x - RR g a‖)
    --> ⊢ Real.exp (-zz g a * ‖x - RR g a‖) ^ 2 * gs (CC g 0 a) (RR g a) x ^ 2 ≤ …
    refine (mul_le_mul_of_nonneg_left M (sq_nonneg _)).trans_eq ?_
    --> ⊢ … * ∑ k ∈ range 12, BB g a k * Real.exp (-↑k * ‖x - RR g a‖) = …
    rw [mul_sum];refine sum_congr rfl fun k _=>?_
    --> k : ℕ;  x✝ : k ∈ range 12
    --> ⊢ … * (BB g a k * Real.exp (-↑k * ‖x - RR g a‖)) = BB g a k * Real.exp (-(zz g a + ↑k / 2) * ‖x - RR g a‖) ^ 2
    rw [mul_left_comm];simp only [sq,←Real.exp_add];congr 2;/-> ⊢ -zz g a * ‖x - RR g a‖ + -zz g a * ‖x - RR g a‖ + -↑k * ‖x - RR g a‖ = -(zz g a + ↑k / 2) * ‖x - RR g a‖ + -(zz g a + ↑k / 2) * ‖x - RR g a‖ -/ ring
  --> ⊢ ∫ (a_1 : Space), ∑ i ∈ range 12, BB g a i * Real.exp (-(zz g a + ↑i / 2) * ‖a_1 - RR g a‖) ^ 2 = …
  rw [integral_finsetSum _ fun k _=>J k]
  --> ⊢ ∑ i ∈ range 12, ∫ (a_1 : Space), … = …
  exact sum_congr rfl fun k _=>by rw [integral_const_mul,I _ (by positivity)]
lemma offn (g):∀ᵐx:Space,∀a,0<‖x-RR g a‖:=ae_all_iff.2 fun a=>(volume.ae_ne (RR g a)).mono fun _ h=>norm_sub_pos_iff.2 h
def vt (g:ℕ) (x:Space):= -∑a∈range 8,ua g a x
@[fun_prop] lemma vtw (g):Weight (vt g):=by unfold vt;/-> ⊢ Weight fun x => -∑ a ∈ range 8, ua g a x -/ fun_prop
lemma pot (F:D.Facts) {g} (hg:g<2):∀ᵐx:Config 22,∑i,vt g (x i)+(22*ee g-JJ g/2+nr g)≤ (Mol g).potential x:=by
  filter_upwards [ae_distinct,ae_all_iff.2 (ae_particle (N:=22) (offn g))] with x d h
  --> x : Config 22;  d : ∀ (i j : Fin 22), i ≠ j → x i ≠ x j
  --> h : ∀ (i : Fin 22) (a : ℕ), 0 < ‖x i - RR g a‖
  choose w l H using fun i=>(good F hg (h i)).2
  --> w : Fin 22 → ℕ;  l : ∀ (i : Fin 22), w i < 20
  --> H : ∀ (i : Fin 22), thr g (w i) ≤ ∑ a ∈ range 8, _root_.val g a (w i) ‖x i - RR g a‖
  have O:=(onsager_clouds x (w:=fun i=>ww (w i)) (fun i=>by unfold ww;positivity) (range 8×ˢrange 6) (fun p=>qq g (p.1*6+p.2)) (fun p=>RR g p.1) (v:=fun p=>vv p.2) (fun p h=>F.2.1 _ (mem_range.1 (mem_product.1 h).2))).trans (sum_le_sum fun i _=>sum_le_sum fun j h=>softCoulomb_le _ (norm_sub_pos_iff.2 (d i j (mem_Iio.1 h).ne')))
  --> O : ∑ i, (∑ a ∈ range 8 ×ˢ range 6, qq g (a.1 * 6 + a.2) * softCoulomb (1 / √(ww (w i) + vv a.2)) ‖x i - RR g a.1‖ - 1 / √(2 * Real.pi * ww (w i))) - (∑ a ∈ range 8 ×ˢ range 6, ∑ b ∈ range 8 ×ˢ range 6, qq g (a.1 * 6 + a.2) * softCoulomb (1 / √(vv a.2 + vv b.2)) ‖RR g a.1 - RR g b.1‖ * qq g (b.1 * 6 + b.2)) / 2 ≤ ∑ i, ∑ i_1 < i, 1 / ‖x i - x i_1‖
  simp only [sum_product] at O
  --> O : ∑ x_1, (∑ x_2 ∈ range 8, ∑ x_3 ∈ range 6, qq g (x_2 * 6 + x_3) * softCoulomb (1 / √(ww (w x_1) + vv x_3)) ‖x x_1 - RR g x_2‖ - 1 / √(2 * Real.pi * ww (w x_1))) - (∑ x ∈ range 8, ∑ x_1 ∈ range 6, ∑ x_2 ∈ range 8, ∑ x_3 ∈ range 6, qq g (x * 6 + x_1) * softCoulomb (1 / √(vv x_1 + vv x_3)) ‖RR g x - RR g x_2‖ * qq g (x_2 * 6 + x_3)) / 2 ≤ ∑ i, ∑ i_1 < i, 1 / ‖x i - x i_1‖
  have n (a b):∑j∈range 3,(XX g a j-XX g b j)^2=‖RR g a-RR g b‖^2:=by simp [EuclideanSpace.real_norm_sq_eq,RR,sum_range_succ,Fin.sum_univ_three]
  have S:=sum_le_sum (s:=univ) fun i _=>H i
  --> S : ∑ i, thr g (w i) ≤ ∑ i, ∑ a ∈ range 8, _root_.val g a (w i) ‖x i - RR g a‖
  simp only [_root_.val,l,if_true,uue,thr] at S
  --> S : ∑ i, (ee g + 1 / √(2 * Real.pi * ww (w i))) ≤ ∑ x_1, ∑ a ∈ range 8, (ua g a (x x_1) - ZZ a / ‖x x_1 - RR g a‖ + ∑ k ∈ range 6, qq g (a * 6 + k) * softCoulomb (1 / √(ww (w x_1) + vv k)) ‖x x_1 - RR g a‖)
  simp only [JJ,n,sf,←softCoulomb_eq_boys,Mol,molecule,coulomb,sum_nucleiOf,nuclearRepulsion_nucleiOf,nr,vt]
  simp only [sum_add_distrib,sum_sub_distrib,sum_neg_distrib,sum_const,card_univ,Fintype.card_fin,nsmul_eq_mul,RR,Nat.cast_ofNat] at S O ⊢
  --> S : 22 * ee g + ∑ x, 1 / √(2 * Real.pi * ww (w x)) ≤ ∑ x_1, ∑ x_2 ∈ range 8, ua g x_2 (x x_1) - ∑ x_1, ∑ x_2 ∈ range 8, ZZ x_2 / ‖x x_1 - !₂[XX g x_2 0, XX g x_2 1, XX g x_2 2]‖ + ∑ x_1, ∑ x_2 ∈ range 8, ∑ k ∈ range 6, qq g (x_2 * 6 + k) * softCoulomb (1 / √(ww (w x_1) + vv k)) ‖x x_1 - !₂[XX g x_2 0, XX g x_2 1, XX g x_2 2]‖
  --> ⊢ (long)
  linarith
lemma lower (F:D.Facts) (g) (hg:g<2):low g≤ (Mol g).groundEnergy:=by
  have z (a) (h:a∈range 8):=(F.2.2.1 g hg a (mem_range.1 h)).1
  --> z : ∀ a ∈ range 8, 0 < zz g a
  have W (a) (h:a∈range 8):0≤ wt g a:=by have:=z a h;unfold wt;/-> this : 0 < zz g a  ⊢ 0 ≤ if a < 3 then 3 * zz g a ^ 5 / (8 * Real.pi) else 0 -/ positivity
  have one (u:Space→ℝ) (hu:Test u):0*(∫x,u x^2)≤ form₁ (vt g) u u+∑a∈range 8,wt g a*(∫x,orb g a x*u x)^2:=by
    have A:=sum_le_sum fun a h=>atom g a (z a h) hu
    --> A : ∑ i ∈ range 8, ∫ (x : Space), ua g i x * u x ^ 2 ≤ ∑ i ∈ range 8, ((∫ (x : Space), (gs (CC g 0 i) (RR g i) x ^ 2 + gs (CC g 1 i) (RR g i) x ^ 2) * gradSq u x) / 2 + wt g i * (∫ (x : Space), orb g i x * u x) ^ 2)
    rw [sum_add_distrib,←sum_div,←integral_finsetSum _ (by intros;fun_prop),←integral_finsetSum _ (by intros;fun_prop)] at A
    --> A : ∫ (a : Space), ∑ i ∈ range 8, ua g i a * u a ^ 2 ≤ (∫ (a : Space), ∑ i ∈ range 8, (gs (CC g 0 i) (RR g i) a ^ 2 + gs (CC g 1 i) (RR g i) a ^ 2) * gradSq u a) / 2 + ∑ x ∈ range 8, wt g x * (∫ (x_1 : Space), orb g x x_1 * u x_1) ^ 2
    have B:(∫x,∑a∈range 8,(gs (CC g 0 a) (RR g a) x^2+gs (CC g 1 a) (RR g a) x^2)*gradSq u x)≤ ∫x,gradSq u x:=by
      refine integral_mono_ae (by fun_prop) (by fun_prop) ((offn g).mono fun x h=>?_)
      --> x : Space;  h : ∀ (a : ℕ), 0 < ‖x - RR g a‖  ⊢ (fun x => …) x ≤ gradSq u x
      have G:=(good F hg h).1
      --> G : -1 ≤ ∑ a ∈ range 8, _root_.val g a 20 ‖x - RR g a‖
      simp only [_root_.val,lt_irrefl,if_false,f0,sum_neg_distrib,neg_le_neg_iff] at G
      --> G : ∑ x_1 ∈ range 8, (gs (CC g 0 x_1) (RR g x_1) x ^ 2 + gs (CC g 1 x_1) (RR g x_1) x ^ 2) ≤ 1
      simp only [←sum_mul]
      --> ⊢ (∑ i ∈ range 8, (gs (CC g 0 i) (RR g i) x ^ 2 + gs (CC g 1 i) (RR g i) x ^ 2)) * gradSq u x ≤ gradSq u x
      exact mul_le_of_le_one_left (by unfold gradSq;positivity) G
    rw [form₁_self (vtw g) hu.trial];simp only [vt,neg_mul,integral_neg,sum_mul];/-> ⊢ 0 * ∫ (x : Space), u x ^ 2 ≤ ((∫ (x : Space), gradSq u x) / 2 + -∫ (a : Space), ∑ i ∈ range 8, ua g i a * u a ^ 2) + … -/ linarith
  have Rg:Regular (Mol g):=regular_molecule _ _ _
  refine Rg.le_groundEnergy_iff_states.2 fun ψ h=>?_
  --> ψ : (Fin 22 → Space) → ℝ;  h : (Mol g).IsState ψ  ⊢ low g ≤ (Mol g).energy ψ
  have T:Test ψ:=⟨h.1,h.2.1⟩
  have A (s):=filling_squares (up:=11) (f:=orb g) s (by norm_num) h.2.2.1 T (vtw g) (fun a h=>by have:=z a h;unfold orb;fun_prop (disch:=assumption)) W one
  --> A : ∀ (s : ℕ), (↑(spinCount 22 11 s) * 0 - ∑ a ∈ range 8, wt g a * ∫ (y : Space), orb g a y ^ 2) * ∫ (x : Config 22), ψ x ^ 2 ≤ ∑ i with spin 11 i = s, ((∫ (x : Config 22), gradSqOf i ψ x) / 2 + ∫ (x : Config 22), vt g (x i) * ψ x ^ 2)
  have B:=add_spins (A 0) (A 1)
  --> B : ((↑(spinCount 22 11 0) * 0 - ∑ a ∈ range 8, wt g a * ∫ (y : Space), orb g a y ^ 2) * ∫ (x : Config 22), ψ x ^ 2) + (↑(spinCount 22 11 1) * 0 - ∑ a ∈ range 8, wt g a * ∫ (y : Space), orb g a y ^ 2) * ∫ (x : Config 22), ψ x ^ 2 ≤ ∑ i, ((∫ (x : Config 22), gradSqOf i ψ x) / 2 + ∫ (x : Config 22), vt g (x i) * ψ x ^ 2)
  have w:=Rg.weight
  --> w : Weight (Mol g).potential
  have I (i:Fin 22):Integrable fun x:Config 22=>vt g (x i)*ψ x^2:=by fun_prop
  have C:(∫x,∑i,vt g (x i)*ψ x^2+(22*ee g-JJ g/2+nr g)*ψ x^2)≤ ∫x,(Mol g).potential x*ψ x^2:=by
    refine integral_mono_ae (by fun_prop) (by fun_prop) ((pot F hg).mono fun x h=>?_)
    --> x : Config 22;  h : ∑ i, vt g (x i) + (22 * ee g - JJ g / 2 + nr g) ≤ (Mol g).potential x
    --> ⊢ (fun x => …) x ≤ (fun x => (Mol g).potential x * ψ x ^ 2) x
    simp only [←sum_mul,←add_mul];/-> ⊢ (∑ i, vt g (x i) + (22 * ee g - JJ g / 2 + nr g)) * ψ x ^ 2 ≤ (Mol g).potential x * ψ x ^ 2 -/ gcongr
  rw [integral_add (by fun_prop) (by fun_prop),integral_finsetSum _ fun i _=>I i,integral_const_mul,h.2.2.2] at C
  --> C : (∑ i, ∫ (a : Config 22), vt g (a i) * ψ a ^ 2) + (22 * ee g - JJ g / 2 + nr g) * 1 ≤ …
  have E:∑a∈range 8,wt g a*(∫x,orb g a x^2)≤ ∑a∈range 8,wt g a*∑k∈range 12,BB g a k*(Real.pi/(zz g a+k/2)^3):=sum_le_sum fun a h=>by
    --> a : ℕ;  h : a ∈ range 8
    --> ⊢ wt g a * ∫ (x : Space), orb g a x ^ 2 ≤ wt g a * ∑ k ∈ range 12, BB g a k * (Real.pi / (zz g a + ↑k / 2) ^ 3)
    by_cases l:a<3
    --> l : a < 3
    · exact mul_le_mul_of_nonneg_left (trc F hg l (z a h)) (W a h)
    --> l : ¬a < 3
    · simp [wt,l]
  have m (i):(Mol g).mass i=1:=rfl
  rw [energy_eq w T.trial,low]
  --> ⊢ 22 * ee g - 2 * ∑ a ∈ range 8, wt g a * ∑ k ∈ range 12, BB g a k * (Real.pi / (zz g a + ↑k / 2) ^ 3) - JJ g / 2 + nr g ≤ ∑ i, (∫ (x : Config 22), gradSqOf i ψ x) / (2 * (Mol g).mass i) + ∫ (x : Fin 22 → Space), (Mol g).potential x * ψ x ^ 2
  simp only [h.2.2.2,m,mul_one,sum_add_distrib] at B ⊢
  --> B : … + … ≤ ∑ x, (∫ (x_1 : Config 22), gradSqOf x ψ x_1) / 2 + ∑ x, ∫ (x_1 : Config 22), vt g (x_1 x) * ψ x_1 ^ 2
  --> ⊢ … ≤ ∑ x, (∫ (x_1 : Config 22), gradSqOf x ψ x_1) / 2 + …
  linarith
end
end

-- Module U
def U.Facts : Prop :=
  (∀ «g» : ℕ, «g» < (2 : ℕ) → (∀ «p» : ℕ, «p» < (108 : ℕ) → ((0 : ℝ) < (Numerics.«bs» «g» «p» (0 : ℕ))))) ∧
  (∀ «g» : ℕ, «g» < (2 : ℕ) → (∀ «i» : ℕ, «i» < (11 : ℕ) → ((0 : ℝ) < (Numerics.«GW» «g» «i» «i»)))) ∧
  True
section
noncomputable section
open QM Numerics Finset
def bf (g p:ℕ) := gto (bs g p 0) !₂[bs g p 1,bs g p 2,bs g p 3] (fun _=>0)
lemma tri (c h:ℕ→ℕ→ℝ) (H:∀r s,h r s=h s r) (n:ℕ): ∑r∈range n,(c r r*h r r+∑s∈range r,(c r s+c s r)*h r s)=∑r∈range n,∑s∈range n,c r s*h r s := by
  induction n with
  --> ⊢ ∑ r ∈ range 0, … = ∑ r ∈ range 0, ∑ s ∈ range 0, c r s * h r s
  | zero => simp
  --> i : ∑ r ∈ range n, (c r r * h r r + ∑ s ∈ range r, (c r s + c s r) * h r s) = ∑ r ∈ range n, ∑ s ∈ range n, c r s * h r s
  --> ⊢ ∑ r ∈ range (n + 1), … = ∑ r ∈ range (n + 1), ∑ s ∈ range (n + 1), c r s * h r s
  | succ n i => rw [sum_range_succ,i]; simp only [sum_range_succ,sum_add_distrib,add_mul,H n];/-> ⊢ ∑ r ∈ range n, ∑ s ∈ range n, c r s * h r s + (c n n * h n n + (∑ x ∈ range n, c n x * h x n + ∑ x ∈ range n, c x n * h x n)) = ∑ r ∈ range n, ∑ s ∈ range n, c r s * h r s + ∑ x ∈ range n, c n x * h x n + (∑ x ∈ range n, c x n * h x n + c n n * h n n) -/ ring
lemma upper (F:U.Facts) (g) (hg:g<2): (Mol g).groundEnergy≤upp g := by
  have ps:=F.1 g hg
  --> ps : ∀ p < 108, 0 < bs g p 0
  have pp {p q} (a:p<108) (b:q<108):=add_pos (ps p a) (ps q b)
  --> pp : ∀ {p q : ℕ}, p < 108 → q < 108 → 0 < bs g p 0 + bs g q 0
  have T:∀p<108,Trial (bf g p):=fun p h=>by have:=ps p h;unfold bf;/-> p : ℕ;  h : p < 108;  this : 0 < bs g p 0  ⊢ Trial (gto (bs g p 0) !₂[bs g p 1, bs g p 2, bs g p 3] fun x => 0) -/ fun_prop (disch:=assumption)
  have O:=orbitals_of_gramSchmidt (n:=11) (U:=GU g) T (SS g) (OO g) (GW g) (fun p a q b=>by
    --> p : ℕ;  a : p < 108;  q : ℕ;  b : q < 108  ⊢ ∫ (y : Space), bf g p y * bf g q y = SS g p q
    rw [bf,bf,gto_overlap (pp a b)];simp [SS,ov,prod_range_succ,Fin.prod_univ_three]) (fun j _ i _=>by rw [GW]) (fun i p=>by rw [GU]) (F.2.1 g hg)
  --> O : Orbitals 11 (combine 108 (bf g) (GU g))
  obtain ⟨t,p,n⟩:=occupy_spec (N:=22) O O rfl
  --> t : Trial (occupy 22 11 (combine 108 (bf g) (GU g)) (combine 108 (bf g) (GU g)))
  --> p : Pauli 11 (occupy 22 11 (combine 108 (bf g) (GU g)) (combine 108 (bf g) (GU g)))
  --> n : ∫ (x : Config 22), occupy 22 11 (combine 108 (bf g) (GU g)) (combine 108 (bf g) (GU g)) x ^ 2 = 1
  apply (regular_molecule _ _ _).groundEnergy_le ((smoothable_pauli 11).admits t p) (by rw [n];/-> ⊢ 0 < 1 -/ norm_num)
  --> ⊢ (molecule 22 11 (nucleiOf 8 ZZ (XX g))).energy (occupy 22 11 (combine 108 (bf g) (GU g)) (combine 108 (bf g) (GU g))) ≤ upp g * ∫ (x : Config 22), occupy 22 11 (combine 108 (bf g) (GU g)) (combine 108 (bf g) (GU g)) x ^ 2
  rw [n,mul_one,←form_self,(elements_molecule 22 11 _).density (P:=DD g) (Q:=DD g) T O O rfl (fun _ _=>rfl) (fun _ _=>rfl),upp]
  apply le_of_eq
  refine congrArg₂ (·+·) (congrArg₂ (·+·) nuclearRepulsion_nucleiOf ?_) (congrArg (·/(2:ℝ)) ?_)
  --> ⊢ ∑ p ∈ range 108, ∑ q ∈ range 108, (DD g p q + DD g p q) * form₁ (fun y => -(List.map (fun n => n.1 / ‖y - n.2‖) (nucleiOf 8 ZZ (XX g))).sum) (bf g p) (bf g q) = ∑ p ∈ range 108, ∑ q ∈ range 108, (DD g p q + DD g p q) * h1 g p q
  all_goals refine sum_congr rfl fun p a=>sum_congr rfl fun q b=>?_
  --> p : ℕ;  a : p ∈ range 108;  q : ℕ;  b : q ∈ range 108  ⊢ … = (DD g p q + DD g p q) * h1 g p q
  all_goals rw [mem_range] at a b
  --> a : p < 108;  b : q < 108
  · congr 1
    --> ⊢ … = h1 g p q
    have tp:=T p a;have tq:=T q b
    --> tp : Trial (bf g p);  tq : Trial (bf g q)
    simp only [sum_nucleiOf]
    --> ⊢ form₁ (fun y => -∑ x ∈ range 8, ZZ x / ‖y - !₂[XX g x 0, XX g x 1, XX g x 2]‖) (bf g p) (bf g q) = h1 g p q
    rw [form₁_eq (by fun_prop) tp tq,h1,sub_eq_add_neg]
    refine congrArg₂ (·+·) ?_ ?_
    --> ⊢ ∑ k, (∫ (x : Space), pd (unit k) (bf g p) x * pd (unit k) (bf g q) x) / 2 = ∑ k ∈ range 3, (∏ j ∈ range 3, if j = k then qm_slopes (bs g p 0) (bs g p (j + 1)) 0 (bs g q 0) (bs g q (j + 1)) 0 else ov g p q j) / 2
    · simp only [bf,gto_slopes (pp a b),Fin.sum_univ_three,Fin.prod_univ_three];simp [sum_range_succ,prod_range_succ,ov]
    --> ⊢ ∫ (x : Space), (-∑ x_1 ∈ range 8, ZZ x_1 / ‖x - !₂[XX g x_1 0, XX g x_1 1, XX g x_1 2]‖) * (bf g p x * bf g q x) = -∑ a ∈ range 8, ZZ a * (2 * Real.pi / pe g p q * pk g p q * boys 0 (pe g p q * ∑ k ∈ range 3, (pc g p q k - XX g a k) ^ 2))
    simp only [neg_mul,integral_neg,sum_mul]
    --> ⊢ -∫ (a : Space), ∑ i ∈ range 8, ZZ i / ‖a - !₂[XX g i 0, XX g i 1, XX g i 2]‖ * (bf g p a * bf g q a) = …
    rw [integral_finsetSum _ (by intros;/-> a✝ : i✝ ∈ range 8  ⊢ Integrable (fun a => ZZ i✝ / ‖a - !₂[XX g i✝ 0, XX g i✝ 1, XX g i✝ 2]‖ * (bf g p a * bf g q a)) volume -/ fun_prop)]
    --> ⊢ -∑ i ∈ range 8, ∫ (a : Space), … = …
    refine congrArg _ (sum_congr rfl fun c _=>?_)
    --> c : ℕ;  x✝ : c ∈ range 8
    --> ⊢ ∫ (a : Space), ZZ c / ‖a - !₂[XX g c 0, XX g c 1, XX g c 2]‖ * (bf g p a * bf g q a) = ZZ c * (2 * Real.pi / pe g p q * pk g p q * boys 0 (pe g p q * ∑ k ∈ range 3, (pc g p q k - XX g c k) ^ 2))
    simp only [div_eq_mul_one_div (ZZ c),mul_assoc (ZZ c)]
    --> ⊢ ∫ (a : Space), ZZ c * (1 / … * (bf g p a * bf g q a)) = …
    rw [integral_const_mul,bf,bf,gto_coulomb (pp a b)]
    --> ⊢ ZZ c * (2 * Real.pi / (bs g p 0 + bs g q 0) * hermiteSum (bs g p 0) !₂[bs g p 1, bs g p 2, bs g p 3] (fun x => 0) (bs g q 0) !₂[bs g q 1, bs g q 2, bs g q 3] (fun x => 0) fun t => hermiteCoulomb 0 (bs g p 0 + bs g q 0) t (productCentre (bs g p 0) !₂[bs g p 1, bs g p 2, bs g p 3] (bs g q 0) !₂[bs g q 1, bs g q 2, bs g q 3] - !₂[XX g c 0, XX g c 1, XX g c 2])) = …
    simp [hermiteSum,hermiteCoulomb_zero,productCentre,pe,pk,pc,sum_range_succ,prod_range_succ,mul_assoc]
  --> a : p < 108;  b : q < 108
  --> ⊢ ∑ r ∈ range 108, ∑ s ∈ range 108, ((DD g p q + DD g p q) * (DD g r s + DD g r s) - DD g p s * DD g q r - DD g p s * DD g q r) * ∫ (y : Space) (z : Space), (bf g p * bf g q) y * (bf g r * bf g s) z / ‖y - z‖ = ∑ r ∈ range 108, (co g p q r r * h2 g p q r r + ∑ s ∈ range r, (co g p q r s + co g p q s r) * h2 g p q r s)
  rw [tri (co g p q) (h2 g p q) (fun r s=>by
    --> r s : ℕ  ⊢ h2 g p q r s = h2 g p q s r
    have e:pe g r s=pe g s r:=add_comm _ _
    have c:∀k,pc g r s k=pc g s r k:=fun k=>by unfold pc;/-> k : ℕ  ⊢ (bs g r 0 * bs g r (k + 1) + bs g s 0 * bs g s (k + 1)) / pe g r s = (bs g s 0 * bs g s (k + 1) + bs g r 0 * bs g r (k + 1)) / pe g s r -/ rw [e,add_comm]
    have k:pk g r s=pk g s r:=prod_congr rfl fun k _=>by
      --> k : ℕ;  x✝ : k ∈ range 3
      --> ⊢ qm_product (bs g r 0) (bs g r (k + 1)) 0 (bs g s 0) (bs g s (k + 1)) 0 0 = qm_product (bs g s 0) (bs g s (k + 1)) 0 (bs g r 0) (bs g r (k + 1)) 0 0
      simp [qm_product,qm_expansion];/-> ⊢ bs g r 0 * bs g s 0 / (bs g r 0 + bs g s 0) * (bs g r (k + 1) - bs g s (k + 1)) ^ 2 = bs g s 0 * bs g r 0 / (bs g s 0 + bs g r 0) * (bs g s (k + 1) - bs g r (k + 1)) ^ 2 -/ ring
    simp only [h2,e,c,k])]
  --> ⊢ … = ∑ r ∈ range 108, ∑ s ∈ range 108, co g p q r s * h2 g p q r s
  refine sum_congr rfl fun r c=>sum_congr rfl fun s d=>congrArg₂ (·*·) (by unfold co;ring) ?_
  --> r : ℕ;  c : r ∈ range 108;  s : ℕ;  d : s ∈ range 108
  --> ⊢ ∫ (y : Space) (z : Space), (bf g p * bf g q) y * (bf g r * bf g s) z / ‖y - z‖ = h2 g p q r s
  simp only [Pi.mul_apply,bf]
  --> ⊢ ∫ (y : Space) (z : Space), gto (bs g p 0) !₂[bs g p 1, bs g p 2, bs g p 3] (fun x => 0) y * gto (bs g q 0) !₂[bs g q 1, bs g q 2, bs g q 3] (fun x => 0) y * (gto (bs g r 0) !₂[bs g r 1, bs g r 2, bs g r 3] (fun x => 0) z * gto (bs g s 0) !₂[bs g s 1, bs g s 2, bs g s 3] (fun x => 0) z) / ‖y - z‖ = h2 g p q r s
  rw [gto_repulsion (pp a b) (pp (mem_range.1 c) (mem_range.1 d))]
  simp [h2,hermiteSum,hermiteCoulomb_zero,productCentre,pe,pk,pc,sum_range_succ,prod_range_succ,mul_assoc]
end
end

-- Module Main
def Main.Facts : Prop :=
  ((-(33.0633 : ℝ)) ≤ ((Numerics.«low» (0 : ℕ)) - (Numerics.«up2» (1 : ℕ)))) ∧
  (((Numerics.«up2» (0 : ℕ)) - (Numerics.«low» (1 : ℕ))) < (45.7545 : ℝ)) ∧
  True
theorem Facts.D (h : _root_.Facts) : D.Facts :=
  ⟨h.1, h.2.1, h.2.2.1, h.2.2.2.1, h.2.2.2.2.1, h.2.2.2.2.2.1, trivial⟩
theorem Facts.U (h : _root_.Facts) : U.Facts :=
  ⟨h.2.2.2.2.2.2.1, h.2.2.2.2.2.2.2.1, trivial⟩
theorem Facts.Main (h : _root_.Facts) : Main.Facts :=
  ⟨h.2.2.2.2.2.2.2.2.1, h.2.2.2.2.2.2.2.2.2.1, trivial⟩
section
open Numerics
lemma hsy (g p q r s):h2 g q p r s=h2 g p q r s:=by
  have a:pe g q p=pe g p q:=add_comm _ _
  have b (k):pc g q p k=pc g p q k:=by rw [pc,pc,a,add_comm]
  have c:pk g q p=pk g p q:=by
    refine Finset.prod_congr rfl fun k _=>?_
    --> k : ℕ;  x✝ : k ∈ Finset.range 3
    --> ⊢ qm_product (bs g q 0) (bs g q (k + 1)) 0 (bs g p 0) (bs g p (k + 1)) 0 0 = qm_product (bs g p 0) (bs g p (k + 1)) 0 (bs g q 0) (bs g q (k + 1)) 0 0
    simp [qm_product,qm_expansion]
    --> ⊢ bs g q 0 * bs g p 0 / (bs g q 0 + bs g p 0) * (bs g q (k + 1) - bs g p (k + 1)) ^ 2 = bs g p 0 * bs g q 0 / (bs g p 0 + bs g q 0) * (bs g p (k + 1) - bs g q (k + 1)) ^ 2
    all_goals ring_nf
  simp only [h2,a,b,c]
lemma ysy (g p q):Y2 g p q=Y1 g p q+Y1 g q p:=by
  simp only [Y1,Y2,hsy g p q,add_mul,Finset.sum_add_distrib];ring
lemma upe (g):up2 g=upp g:=by
  have h (n):∑p∈Finset.range n,(Y1 g p p+∑q∈Finset.range p,Y2 g p q)=∑p∈Finset.range n,∑q∈Finset.range n,Y1 g p q:=by
    induction n with
    --> ⊢ ∑ p ∈ Finset.range 0, … = ∑ p ∈ Finset.range 0, ∑ q ∈ Finset.range 0, Y1 g p q
    | zero => simp
    --> i : ∑ p ∈ Finset.range n, (Y1 g p p + ∑ q ∈ Finset.range p, Y2 g p q) = ∑ p ∈ Finset.range n, ∑ q ∈ Finset.range n, Y1 g p q
    --> ⊢ ∑ p ∈ Finset.range (n + 1), … = ∑ p ∈ Finset.range (n + 1), ∑ q ∈ Finset.range (n + 1), Y1 g p q
    | succ n i => rw [Finset.sum_range_succ,i];simp only [Finset.sum_range_succ,ysy,Finset.sum_add_distrib];/-> ⊢ ∑ p ∈ Finset.range n, ∑ q ∈ Finset.range n, Y1 g p q + (Y1 g n n + (∑ x ∈ Finset.range n, Y1 g n x + ∑ x ∈ Finset.range n, Y1 g x n)) = ∑ p ∈ Finset.range n, ∑ q ∈ Finset.range n, Y1 g p q + ∑ x ∈ Finset.range n, Y1 g n x + (∑ x ∈ Finset.range n, Y1 g x n + Y1 g n n) -/ ring
  rw [up2,h];/-> ⊢ nr g + ∑ p ∈ Finset.range 108, ∑ q ∈ Finset.range 108, (DD g p q + DD g p q) * h1 g p q + (∑ p ∈ Finset.range 108, ∑ q ∈ Finset.range 108, Y1 g p q) / 2 = upp g -/ simp only [upp,Y1]
lemma geo (F:D.Facts):QM.nucleiOf 8 ZZ (XX 0)=geometryA ∧ QM.nucleiOf 8 ZZ (XX 1)=geometryB:=by
  have h:=F.1
  --> h : ∀ g < 2, ∀ a < 8, ∀ k < 3, P g a k = PP g a k
  constructor <;> norm_num [QM.nucleiOf,List.range_succ,XX,h,PP,ZZ,geometryA,geometryB]
theorem main : Facts → Claim (-33.0633) ∧ ¬Claim (45.7545) := by
  intro h
  --> h : Facts
  have a:=lower h.D 0 (by omega)
  --> a : low 0 ≤ (Mol 0).groundEnergy
  have b:=lower h.D 1 (by omega)
  --> b : low 1 ≤ (Mol 1).groundEnergy
  have c:=upper h.U 0 (by omega)
  --> c : (Mol 0).groundEnergy ≤ upp 0
  have d:=upper h.U 1 (by omega)
  --> d : (Mol 1).groundEnergy ≤ upp 1
  simp only [Mol,(geo h.D).1,(geo h.D).2] at a b c d
  --> a : low 0 ≤ (molecule 22 11 geometryA).groundEnergy
  --> b : low 1 ≤ (molecule 22 11 geometryB).groundEnergy
  --> c : (molecule 22 11 geometryA).groundEnergy ≤ upp 0
  --> d : (molecule 22 11 geometryB).groundEnergy ≤ upp 1
  have e:=h.Main.1
  --> e : -33.0633 ≤ low 0 - up2 1
  have f:=h.Main.2.1
  --> f : up2 0 - low 1 < 45.7545
  rw [upe] at e f
  --> e : -33.0633 ≤ low 0 - upp 1;  f : upp 0 - low 1 < 45.7545
  unfold Claim quantity
  --> ⊢ -33.0633 ≤ (molecule 22 11 geometryA).groundEnergy - (molecule 22 11 geometryB).groundEnergy ∧ ¬45.7545 ≤ (molecule 22 11 geometryA).groundEnergy - (molecule 22 11 geometryB).groundEnergy
  constructor <;> linarith
end
```
